# Energy of the cluster C₂H₂Li₂ with every distance scaled by about 0.85: bounds proved in Lean

## Problem

I want rigorous lower and upper bounds on the ground-state energy of the cluster C₂H₂Li₂ with every distance scaled by about 0.85, in hartree. It has 20 electrons, whose total spin is free. The Hamiltonian is the nonrelativistic Coulomb one, with fixed point nuclei, and the energy includes their repulsion. The Lean file below gives their positions in bohr.

## Result

The exact value is between -109.6728 and -91.284. The bounds differ by 17% of the size of the lower one.

## The claim in Lean 4

```lean
import Mathlib

open MeasureTheory

abbrev Space := EuclideanSpace ℝ (Fin 3)

/-- `N` quantum particles: their masses, their potential energy, and a condition on their wave function. -/
structure Particles (N : ℕ) where
  mass : Fin N → ℝ
  potential : (Fin N → Space) → ℝ
  Allowed : ((Fin N → Space) → ℝ) → Prop

def Particles.IsState {N : ℕ} (S : Particles N) (ψ : (Fin N → Space) → ℝ) : Prop :=
  ContDiff ℝ (⊤ : ℕ∞) ψ ∧ HasCompactSupport ψ ∧ S.Allowed ψ ∧ ∫ x, ψ x ^ 2 = 1

noncomputable def kinetic {N : ℕ} (mass : Fin N → ℝ) (ψ : (Fin N → Space) → ℝ)
    (x : Fin N → Space) : ℝ :=
  ∑ i, ∑ k, fderiv ℝ ψ x (Pi.single i (EuclideanSpace.single k 1)) ^ 2 / (2 * mass i)

noncomputable def Particles.energy {N : ℕ} (S : Particles N) (ψ : (Fin N → Space) → ℝ) : ℝ :=
  ∫ x, (kinetic S.mass ψ x + S.potential x * ψ x ^ 2)

noncomputable def Particles.groundEnergy {N : ℕ} (S : Particles N) : ℝ :=
  sInf (S.energy '' {ψ | S.IsState ψ})

/-- The Pauli principle for electrons, of which the first `up` have spin up and the rest spin down. -/
def Pauli {N : ℕ} (up : ℕ) (ψ : (Fin N → Space) → ℝ) : Prop :=
  ∀ i j : Fin N, i ≠ j → (i.val < up ↔ j.val < up) → ∀ x, ψ (x ∘ Equiv.swap i j) = -ψ x

/-- The Coulomb energy of electrons at `x`, among nuclei given as (charge, position). -/
noncomputable def coulomb {N : ℕ} (nuclei : List (ℝ × Space)) (x : Fin N → Space) : ℝ :=
  ∑ i, ((∑ j ∈ Finset.Iio i, 1 / ‖x i - x j‖) - (nuclei.map fun n => n.1 / ‖x i - n.2‖).sum)

/-- The Coulomb repulsion of the nuclei, with each pair counted once. -/
noncomputable def nuclearRepulsion : List (ℝ × Space) → ℝ
  | [] => 0
  | n :: rest => (rest.map fun m => n.1 * m.1 / ‖n.2 - m.2‖).sum + nuclearRepulsion rest

/-- `N` electrons, `up` of them with spin up, among fixed nuclei. -/
noncomputable def molecule (N up : ℕ) (nuclei : List (ℝ × Space)) : Particles N where
  mass _ := 1
  potential x := coulomb nuclei x + nuclearRepulsion nuclei
  Allowed := Pauli up

/-- The same particles, with a further condition on their wave function. -/
def Particles.restrict {N : ℕ} (S : Particles N) (P : ((Fin N → Space) → ℝ) → Prop) : Particles N :=
  { S with Allowed := fun ψ => S.Allowed ψ ∧ P ψ }

/-- The same particles, with `V` added to their potential energy. -/
def Particles.perturb {N : ℕ} (S : Particles N) (V : (Fin N → Space) → ℝ) : Particles N :=
  { S with potential := fun x => S.potential x + V x }

/-- The energy levels, by the min-max principle. They are counted from 0, with multiplicity. -/
noncomputable def Particles.level {N : ℕ} (S : Particles N) (k : ℕ) : ℝ :=
  sInf {E | ∃ ψ : Fin (k + 1) → (Fin N → Space) → ℝ, ∀ c : Fin (k + 1) → ℝ, ∑ a, c a ^ 2 = 1 →
    S.IsState (∑ a, c a • ψ a) ∧ S.energy (∑ a, c a • ψ a) ≤ E}

noncomputable def mean {N : ℕ} (f ψ : (Fin N → Space) → ℝ) : ℝ :=
  ∫ x, f x * ψ x ^ 2

/-- The value of `A` in the ground state, or its least value if there are several: the lower limit of
`A ψ` as the energy of `ψ` tends to the lowest. -/
noncomputable def Particles.groundValue {N : ℕ} (S : Particles N) (A : ((Fin N → Space) → ℝ) → ℝ) : ℝ :=
  sSup {a | ∃ ε > 0, ∀ ψ, S.IsState ψ → S.energy ψ ≤ S.groundEnergy + ε → a ≤ A ψ}

noncomputable def nuclei : List (ℝ × Space) :=
  [(6, !₂[0.007, -0.493, -0.407]), (6, !₂[-0.005, -0.634, 1.736]), (3, !₂[-0.012, 0.192, -3.472]),
   (3, !₂[0.008, 2.461, 0.321]), (1, !₂[-0.017, 0.877, 2.744]), (1, !₂[0.016, -2.076, -1.259])]

noncomputable def quantity : ℝ :=
  (molecule 20 10 nuclei).groundEnergy

def Claim (bound : ℝ) : Prop :=
  bound ≤ quantity
```

## Numerical facts

These assertions were checked in ball arithmetic. The proof assumes them, as the proposition `Facts` about exact real numbers, with their definitions in the namespace `Numerics`. A body of `...` stands for an array in the certificate.

```python
bits = 80
def sqz(i: Nat, j: Nat) -> Nat: ...
def off(i: Nat) -> Nat: ...
def ids(i: Nat, j: Nat) -> Nat: ...
def ps(i: Nat, j: Nat) -> Nat: ...
def nn(i: Nat) -> Nat: ...
def mm(i: Nat) -> Nat: ...
def cs() -> Nat: ...
def nv() -> Nat: ...
def vl(i: Nat, j: Nat) -> Nat: ...
def vw(i: Nat, j: Nat) -> Nat: ...
def qq(i: Nat, j: Nat, k: Nat) -> Nat: ...
def lo(i: Nat, j: Nat) -> Nat: ...
def sz(i: Nat) -> Nat: ...
def gan(i: Nat, j: Nat) -> Nat: ...
def sc(i: Nat) -> Real: ...
def uu(i: Nat, j: Nat) -> Real: ...
def lam(i: Nat) -> Real: ...
def ee(i: Nat) -> Real: ...
def dd(i: Nat) -> Real: ...
def kap() -> Real: ...
def tt(i: Nat) -> Real: ...
def cl(i: Nat) -> Real: ...
def cu(i: Nat) -> Real: ...
def ha() -> Real: ...
def hb() -> Real: ...
def ba(i: Nat) -> Real: ...
def bx(i: Nat, j: Nat) -> Real: ...
def bc(i: Nat, j: Nat) -> Real: ...
def sg(i: Nat, j: Nat) -> Real: ...
def ni() -> Nat: ...
def nl() -> Nat: ...
def iv(i: Nat, j: Nat) -> Nat: ...
def ivd(i: Nat) -> Nat: ...
def ivl(i: Nat) -> Nat: ...
def ivw(i: Nat) -> Nat: ...
def rn(n: Nat, d: Nat) -> Real:
    return (0.007 if d==0 else -0.493 if d==1 else -0.407) if n==0 else (-0.005 if d==0 else -0.634 if d==1 else 1.736) if n==1 else (-0.012 if d==0 else 0.192 if d==1 else -3.472) if n==2 else (0.008 if d==0 else 2.461 if d==1 else 0.321) if n==3 else (-0.017 if d==0 else 0.877 if d==1 else 2.744) if n==4 else (0.016 if d==0 else -2.076 if d==1 else -1.259)
def zn(n: Nat) -> Real:
    return 6 if n<2 else 3 if n<4 else 1
assert all(0<tt(t) and 0<=cl(t) and 0<=cu(t) for t in range(28)) and 0<=ha() and 0<=hb()
def gu(r: Real) -> Real:
    return sum(cu(t)*exp(-tt(t)*r**2) for t in range(28))
def gl(r: Real) -> Real:
    return sum(cl(t)*exp(-tt(t)*r**2) for t in range(28))
def gr(i: Nat) -> Real:
    return exp(real(i)/100000-15)
assert gr(0)<=ha() and gr(0)*gl(0)<=1 and 1<=hb()*gr(2200000) and sum(cl(t)/tt(t) for t in range(28))<=gr(2200000)
assert all(gr(i+1)*gl(gr(i))<=1 and 1/gr(i)<=gu(gr(i+1))+hb()+ha()/gr(i+1)**2 for i in range(2200000))
def nm(a: Real) -> Real:
    return sqrt(pi/a)**3
assert all(0<ba(p) for p in range(64))
@table(64,64)
def pa(p: Nat, q: Nat) -> Real:
    return ba(p)+ba(q)
@table(64,64,3)
def px(p: Nat, q: Nat, d: Nat) -> Real:
    return (ba(p)*bx(p,d)+ba(q)*bx(q,d))/(ba(p)+ba(q))
@table(64,64)
def pk(p: Nat, q: Nat) -> Real:
    return exp(-(ba(p)*ba(q)/(ba(p)+ba(q)))*sum((bx(p,d)-bx(q,d))**2 for d in range(3)))
@table(64,64)
def ov(p: Nat, q: Nat) -> Real:
    return pk(p,q)*nm(pa(p,q))
def ki(p: Nat, q: Nat) -> Real:
    return sum(4*ba(p)*ba(q)*ov(p,q)*(1/(2*pa(p,q))+(px(p,q,d)-bx(p,d))*(px(p,q,d)-bx(q,d))) for d in range(3))
def oo(a: Real, b: Real, r: Real) -> Real:
    return exp(-(a*b/(a+b))*r)*nm(a+b)
def att(p: Nat, q: Nat) -> Real:
    return sum(zn(n)*sum(cl(t)*(pk(p,q)*oo(pa(p,q),tt(t),sum((px(p,q,d)-rn(n,d))**2 for d in range(3)))) for t in range(28)) for n in range(6))
def eri(p: Nat, q: Nat, r: Nat, s: Nat) -> Real:
    dist=sum((px(p,q,d)-px(r,s,d))**2 for d in range(3))
    return sum(cu(t)*(pk(p,q)*pk(r,s)*nm(pa(r,s)+tt(t))*oo(pa(p,q),pa(r,s)*tt(t)/(pa(r,s)+tt(t)),dist)) for t in range(28))
@table(64,64,64,64)
def et(p: Nat, q: Nat, r: Nat, s: Nat) -> Real:
    return eri(p,q,r,s) if q<=p and s<=r else 0
def c0(i: Nat, p: Nat) -> Real:
    return bc(i,p)
@table(10)
def o0(i: Nat) -> Real:
    return sum(c0(i,p)*c0(0,q)*ov(p,q) for p in range(64) for q in range(64))
@table(10,64)
def c1(i: Nat, p: Nat) -> Real:
    return c0(0,p)/sqrt(o0(0)) if i==0 else c0(i,p)-o0(i)/o0(0)*c0(0,p)
# Left out here: 54 repetitive lines, which define o1, c2, o2, c3, o3, c4, o4, c5, o5, c6, o6, c7 and more.

assert 0<o0(0) and 0<o1(1) and 0<o2(2) and 0<o3(3) and 0<o4(4) and 0<o5(5) and 0<o6(6) and 0<o7(7) and 0<o8(8) and 0<o9(9)
@table(64,64)
def dm(p: Nat, q: Nat) -> Real:
    return sum(c10(i,p)*c10(i,q) for i in range(10))
def ek() -> Real:
    return sum(dm(p,q)*ki(p,q) for p in range(64) for q in range(64))
def ea() -> Real:
    return sum(dm(p,q)*att(p,q) for p in range(64) for q in range(64))
def er() -> Real:
    return sum((4*dm(p,q)*dm(r,s)-2*dm(p,s)*dm(r,q))*et(max(p,q),min(p,q),max(r,s),min(r,s)) for p in range(64) for q in range(64) for r in range(64) for s in range(64))
def en() -> Real:
    return sum(zn(n)*zn(m)/sqrt(sum((rn(n,d)-rn(m,d))**2 for d in range(3))) for m in range(6) for n in range(m))
assert show((0.5+76*ha())*(2*ek())-2*ea()+er()/2+190*hb()+en())< -91.284
def nc() -> Nat:
    return 64*cs()
assert all(0<sz(c) and all(lo(c,d)+sz(c)<=2097152 for d in range(3)) for c in range(nc())) and sum(sz(c)**3 for c in range(nc()))==2097152**3
assert all(lo(c,0)+sz(c)<=lo(e,0) or lo(e,0)+sz(e)<=lo(c,0) or lo(c,1)+sz(c)<=lo(e,1) or lo(e,1)+sz(e)<=lo(c,1) or lo(c,2)+sz(c)<=lo(e,2) or lo(e,2)+sz(e)<=lo(c,2) for c in range(nc()) for e in range(c))
def xp(n: Nat) -> Real:
    return real(n)/8192-128
def xw(n: Nat) -> Real:
    return real(n)/8192
@table(nc())
def vol(c: Nat) -> Real:
    return xw(sz(c))**3
def da(k: Nat) -> Real:
    return tt(k%28)
@table(168,3)
def dx(k: Nat, d: Nat) -> Real:
    return rn(k//28,d)
def ga(c: Nat, t: Nat) -> Real:
    return real(min(gan(c,t),255))/255
def be(t: Nat, k: Nat) -> Real:
    return 2*tt(t)*da(k)/(2*tt(t)-da(k))
assert all(sg(t,k)==0 or da(k)<2*tt(t) for t in range(28) for k in range(168))
def sw(t: Nat, k: Nat) -> Real:
    return sg(t,k)/nm(be(t,k)+2*tt(t))
def gam(t: Nat) -> Real:
    return nm(2*tt(t)+2*tt(t))*sum(0 if sg(t,k)==0 or sg(t,l)==0 else sw(t,k)*sw(t,l)*oo(be(t,k),be(t,l),sum((dx(k,d)-dx(l,d))**2 for d in range(3))) for k in range(168) for l in range(168))
@table(nc(),168)
def co(c: Nat, k: Nat) -> Real:
    return zn(k//28)*cu(k%28)-sum(cl(t)*ga(c,t)*sg(t,k) for t in range(28))
def se(c: Nat) -> Real:
    return sum(cl(t)*ga(c,t)**2/2 for t in range(28))-kap()
assert 20*gu(124)<=kap()
def ag(a: Real, p: Real, l: Real, h: Real) -> Real:
    return sqrt(pi)/2*(erf(sqrt(a)*(l+h-p))-erf(sqrt(a)*(l-p)))/(sqrt(a)*h)
@table(ni(),168)
def t1(v: Nat, k: Nat) -> Real:
    return ag(da(k),dx(k,ivd(v)),xp(ivl(v)),xw(ivw(v)))
def ag2(a: Real, p: Real, b: Real, q: Real, l: Real, h: Real) -> Real:
    return exp(-(a*b/(a+b))*(p-q)**2)*ag(a+b,(a*p+b*q)/(a+b),l,h)
@table(ni(),168,168)
def t2(v: Nat, k: Nat, l: Nat) -> Real:
    return ag2(da(k),dx(k,ivd(v)),da(l),dx(l,ivd(v)),xp(ivl(v)),xw(ivw(v)))
assert all(ivd(iv(c,d))==d and ivl(iv(c,d))==lo(c,d) and ivw(iv(c,d))==sz(c) for c in range(nc()) for d in range(3))
def m1(c: Nat) -> Real:
    return sum(co(c,k)*prod(t1(iv(c,d),k) for d in range(3)) for k in range(168))
def m2(c: Nat) -> Real:
    return sum(co(c,k)*co(c,l)*prod(t2(iv(c,d),k,l) for d in range(3)) for k in range(168) for l in range(168))
def mx(c: Nat) -> Real: ...
def ds(c: Nat, k: Nat, d: Nat, j: Nat) -> Real:
    return abs(xp(lo(c,d))+xw(sz(c))*(real(j)+0.5)/4-dx(k,d))
def gM(c: Nat, k: Nat, d: Nat, j: Nat) -> Real:
    return exp(-da(k)*max(ds(c,k,d,j)-xw(sz(c))/8,0)**2)
def gm(c: Nat, k: Nat, d: Nat, j: Nat) -> Real:
    return exp(-da(k)*(ds(c,k,d,j)+xw(sz(c))/8)**2)
def viol(c: Nat) -> Nat:
    @table(168,3,4)
    def u(k: Nat, d: Nat, j: Nat) -> Real:
        return gM(c,k,d,j)
    @table(168,3,4)
    def v(k: Nat, d: Nat, j: Nat) -> Real:
        return gm(c,k,d,j)
    return sum(0 if sum(max(co(c,k)*(u(k,0,i)*u(k,1,j)*u(k,2,l)),co(c,k)*(v(k,0,i)*v(k,1,j)*v(k,2,l))) for k in range(168))<=mx(c) else 1 for i in range(4) for j in range(4) for l in range(4))
assert all(0<lam(c) and 0<=lam(c)+mx(c)+se(c) and 0<=ee(c) and (ee(c)+(lam(c)+mx(c)+se(c))/9.8596)*xw(sz(c))**2<=0.5-80*ha() and m1(c)+se(c)+(m2(c)-m1(c)**2)/lam(c)<=dd(c) for c in range(nc())) and 0<=0.5-80*ha()
def fl(c: Nat, s: Nat, d: Nat) -> Nat:
    return lo(c,d)+sz(c) if s==2*d+2 else lo(c,d)
def fw(c: Nat, s: Nat, d: Nat) -> Nat:
    return 0 if s==2*d+1 or s==2*d+2 else sz(c)
def bt(m: Nat, d: Nat) -> Nat:
    return m//4 if d==0 else m//2%2 if d==1 else m%2
def spl(c: Nat, s: Nat) -> Nat:
    return 0 if qq(c,s,0)==qq(c,s,7) else 1
assert all(qq(c,s,m)<nv() and vl(d,qq(c,s,m))==fl(c,s,d)+spl(c,s)*bt(m,d)*vw(d,qq(c,s,m)) and (1+spl(c,s))*vw(d,qq(c,s,m))==fw(c,s,d) for c in range(nc()) for s in range(7) for m in range(8) for d in range(3))
def dl(a: Nat, i: Nat) -> Real:
    return 1 if a==i else 0
def fc(c: Nat, s: Nat, i: Nat) -> Real:
    return sum(dl(qq(c,s,m),i) for m in range(8))/8
def tc(c: Nat, i: Nat) -> Nat:
    return sum(1 if qq(c,s,m)==i else 0 for s in range(7) for m in range(8))
def cq(c: Nat, i: Nat, j: Nat) -> Real:
    return vol(c)*(ee(c)*sum((fc(c,2*d+2,i)-fc(c,2*d+1,i))*(fc(c,2*d+2,j)-fc(c,2*d+1,j))+3*((fc(c,2*d+2,i)+fc(c,2*d+1,i)-2*fc(c,0,i))*(fc(c,2*d+2,j)+fc(c,2*d+1,j)-2*fc(c,0,j))) for d in range(3))-dd(c)*(fc(c,0,i)*fc(c,0,j)))
def ac(l: Nat, k: Nat) -> Nat:
    return nv()+(10*l+k)
def sm(b: Nat, p: Nat, q: Nat) -> Real:
    z=sum(sqz(k,off(b)+max(p,q)*(max(p,q)+1)//2+min(p,q))*256**k for k in range(7))
    return (real((z+1)//2) if z%2==1 else -real(z//2))*sc(ids(b,p))*sc(ids(b,q))
def sx(b: Nat, p: Nat, q: Nat) -> Real:
    return sm(b,p,q) if p<mm(b) and q<mm(b) else 0
def ct(b: Nat, a: Nat) -> Nat:
    return sum(1 if a==ids(b,i) else 0 for i in range(nn(b)))
@table(64,nl(),cs())
def tch(l: Nat, i: Nat, c: Nat) -> Nat:
    return min(1,tc(l*cs()+c,ids(21+l,i)))
@table(64,nl(),10)
def rw0(l: Nat, i: Nat, k: Nat) -> Real:
    return dl(ac(l,k),ids(21+l,i))-dl(ac(l+1,k),ids(21+l,i))+sum(0 if tch(l,i,c)==0 else uu(k,l*cs()+c)*vol(l*cs()+c)*fc(l*cs()+c,0,ids(21+l,i)) for c in range(cs()))
assert all(mm(b)<=nn(b) for b in range(85)) and mm(0)==0
assert all(all(ct(21+l,qq(l*cs()+c,s,m))==1 for c in range(cs()) for s in range(7) for m in range(8)) and all(ct(21+l,ac(l,k))==1 and ct(21+l,ac(l+1,k))==1 for k in range(10)) for l in range(64))
assert all(psd(nn(21+l),lambda i,j: (0 if sum(tch(l,i,c)*tch(l,j,c) for c in range(cs()))==0 else sum(0 if tch(l,i,c)*tch(l,j,c)==0 else cq(l*cs()+c,ids(21+l,i),ids(21+l,j)) for c in range(cs())))+1000000*sum(rw0(l,i,k)*rw0(l,j,k) for k in range(10))-sx(21+l,i,j)) for l in range(64))
assert all(ct(b,ids(4*b+1+k,p))==1 and all((ps(4*b+1+k,i)==p and ids(4*b+1+k,p)==ids(b,i)) or (ps(4*b+1+k,i)!=p and ids(4*b+1+k,p)!=ids(b,i)) for i in range(nn(b))) for b in range(21) for k in range(4) for p in range(mm(4*b+1+k)))
assert all(ct(0,ac(0,k))==1 and ct(0,ac(64,k))==1 for k in range(10))
assert all(psd(nn(b),lambda i,j: sum(sx(4*b+1+k,ps(4*b+1+k,i),ps(4*b+1+k,j)) for k in range(4))+(sum(1000000*(dl(ac(0,k),ids(b,i))*dl(ac(0,k),ids(b,j)))+dl(ac(64,k),ids(b,i))*dl(ac(64,k),ids(b,j)) for k in range(10)) if b==0 else 0)-sx(b,i,j)) for b in range(21))
assert -109.6728<=show(en()-2*sum(uu(k,c)**2*vol(c) for k in range(10) for c in range(nc()))-20*kap()-400*hb()-sum(cl(t)*gam(t)/2 for t in range(28)))
assert all(viol(c)==0 for c in range(nc()))
```

The certificate's arrays, by value or by size: mx: 13504; sqz: 7 × 5934154; off: 85; ids: 85 × 1484; ps: 85 × 1484; nn: 85; mm: 85; sc: 59958; uu: 10 × 13504; cs = 211; nv = 59308; vl: 3 × 59308; vw: 3 × 59308; qq: 13504 × 7 × 8; lo: 13504 × 3; sz: 13504; gan: 13504 × 28; lam: 13504; ee: 13504; dd: 13504; kap = 0.0929; tt: 28; cl: 28; cu: 28; ha = 1.4781267210640271e-06; hb = 0.017773172680193426; ba: 64; bx: 64 × 3; bc: 10 × 64; sg: 28 × 168; ni = 838; nl = 1136; iv: 13504 × 3; ivd: 838; ivl: 838; ivw: 838.

The calls to `show` printed:

```text
[-91.31929880786120236873203 +/- 6.06e-7]
[-109.6721056393720789594979 +/- 2.44e-19]
```

## Proof

Comments that start with `-->` or `/->` are Lean's own output: what is new in the first goal and its hypotheses before the next tactic, apart from very long entries. In them, … is a subterm that hasn't changed since that goal or hypothesis was last shown.

```lean
-- Left out here: 11 repetitive declarations (HI, hi, add, …, ale).
open MeasureTheory Numerics Finset
section
variable {α : Type*} [MeasurableSpace α] {μ : Measure α} {f g : α → ℝ} {a b : ℝ}
lemma HI.pos (h : HI μ f a) (e : ∀ x, 0≤ f x) : 0≤ a := by rw [← h.e]; exact integral_nonneg e
lemma HI.pi {β : Type} [MeasureSpace β] [SigmaFinite (volume : Measure β)] {n : ℕ} {f : Fin n → β → ℝ} {a : Fin n → ℝ} (h : ∀ i, HI volume (f i) (a i)) : HI volume (fun x : Fin n → β => ∏ i,f i (x i)) (∏ i,a i) :=
  ⟨Integrable.fintype_prod fun i => (h i).i, by rw [integral_fintype_prod_volume_eq_prod]; exact prod_congr rfl fun i _ => (h i).e⟩
lemma HI.sp {f : Fin 3 → ℝ → ℝ} {a : Fin 3 → ℝ} (h : ∀ i, HI volume (f i) (a i)) : HI volume (fun x : Space => ∏ i,f i (x i)) (∏ i,a i) := by
  have m := EuclideanSpace.volume_preserving_symm_measurableEquiv_toLp (Fin 3)
  exact ⟨m.integrable_comp_of_integrable (HI.pi h).i,(m.integral_comp' _).trans (HI.pi h).e⟩
end
lemma rsc {n : ℕ} {f g : ℕ → ℝ} (h : ∀ i<n,f i=g i) : ∑ i ∈ range n,f i=∑ i ∈ range n,g i := sum_congr rfl fun i k => h i (mem_range.1 k)
lemma rsl {n : ℕ} {f g : ℕ → ℝ} (h : ∀ i<n,f i≤ g i) : ∑ i ∈ range n,f i≤∑ i ∈ range n,g i := sum_le_sum fun i k => h i (mem_range.1 k)
lemma rsm (a b : ℕ) (f : ℕ → ℝ) : ∑ i ∈ range (a*b),f i=∑ i ∈ range a,∑ j ∈ range b,f (i*b+j) := …  -- left out, as it's much like another proof
noncomputable def pt (p : ℕ → ℝ) : Space := WithLp.toLp 2 fun d => p d
noncomputable def G (a : ℝ) (p x : Space) := Real.exp (-a*‖x-p‖^2)
lemma ns (x : Space) : ‖x‖^2=∑ d,x d^2 := by simp [EuclideanSpace.norm_sq_eq]
lemma ptd (p q) : ‖pt p-pt q‖^2=∑ d ∈ range 3,(p d-q d)^2 := by simp [ns,pt,sum_range]
lemma Gp (a p x) : G a p x=∏ d,Real.exp (-a*(x d-p d)^2) := by rw [G,ns,mul_sum,Real.exp_sum]; rfl
lemma gmul {a b : ℝ} (h : 0<a+b) (p q x : ℝ) : Real.exp (-a*(x-p)^2)*Real.exp (-b*(x-q)^2)=Real.exp (-(a*b/(a+b))*(p-q)^2)*Real.exp (-(a+b)*(x-(a*p+b*q)/(a+b))^2) := by
  simp only [← Real.exp_add]; congr 1; field_simp; ring
lemma Gmul {a b : ℝ} (h : 0<a+b) (p q x) : G a p x*G b q x=G (a*b/(a+b)) q p*G (a+b) (WithLp.toLp 2 fun d => (a*p d+b*q d)/(a+b)) x := by
  simp only [Gp,← prod_mul_distrib,gmul h]
lemma HI.sh {f : ℝ → ℝ} {a} (h : HI volume f a) (p : ℝ) : HI volume (fun x => f (x-p)) a := ⟨h.i.comp_sub_right p,(integral_sub_right_eq_self f p).trans h.e⟩
lemma g0 {a : ℝ} (h : 0<a) : HI volume (fun x : ℝ => Real.exp (-a*x^2)) √(Real.pi/a) := ⟨integrable_exp_neg_mul_sq h,integral_gaussian a⟩
lemma GI {a} (h : 0<a) (p) : HI volume (G a p) (nm a) := (HI.sp fun d => (g0 h).sh (p d)).c (fun x => (Gp ..).symm) (by simp only [nm,prod_const]; rfl)
lemma GG {a b} (h : 0<a+b) (p q) : HI volume (fun x => G a p x*G b q x) (oo a b (‖p-q‖^2)) := ((GI h _).mul _).c (fun x => (Gmul h p q x).symm) rfl
lemma nmp {a} (h : 0<a) : 0<nm a := by unfold nm; positivity
lemma g2 {a : ℝ} (h : 0<a) (u v : ℝ) : HI volume (fun x : ℝ => (x+u)*(x+v)*Real.exp (-a*x^2)) ((1/(2*a)+u*v)*√(Real.pi/a)) := …  -- left out, as it's proved elsewhere
lemma G2 {a} (h : 0<a) (p : Space) (d) (u v : ℝ) : HI volume (fun x : Space => (x d-u)*(x d-v)*G a p x) ((1/(2*a)+(p d-u)*(p d-v))*nm a) := by
  have k (e) : HI volume (fun x : ℝ => (if e=d then (x-u)*(x-v) else 1)*Real.exp (-a*(x-p e)^2)) ((if e=d then 1/(2*a)+(p e-u)*(p e-v) else 1)*√(Real.pi/a)) := by
    split_ifs
    --> h✝ : e = d
    --> ⊢ HI volume (fun x => (x - u) * (x - v) * Real.exp (-a * (x - p.ofLp e) ^ 2)) ((1 / (2 * a) + (p.ofLp e - u) * (p.ofLp e - v)) * √(Real.pi / a))
    · simpa using (g2 h (p e-u) (p e-v)).sh (p e)
    --> h✝ : ¬e = d  ⊢ HI volume (fun x => 1 * Real.exp (-a * (x - p.ofLp e) ^ 2)) (1 * √(Real.pi / a))
    · simpa using (g0 h).sh (p e)
  refine (HI.sp k).c (fun x => ?_) ?_ <;> rw [prod_mul_distrib] <;> simp [Gp,nm]
lemma anti (F : Facts) {r s : ℝ} (h : 0≤ r) (k : r≤ s) : gl s≤ gl r ∧ gu s≤ gu r := by
  constructor <;> refine rsl fun t ht => ?_ <;> obtain ⟨a,b,c⟩ := F.1.1 t ht <;> simp only [neg_mul] <;> gcongr
lemma gpos (F : Facts) (r) : 0≤ gl r ∧ 0≤ gu r := by
  constructor <;> refine sum_nonneg fun t ht => ?_ <;> obtain ⟨a,b,c⟩ := F.1.1 t (mem_range.1 ht) <;> positivity
lemma sand (F : Facts) {r : ℝ} (h : 0<r) : gl r≤1/r ∧ 1/r≤ gu r+hb+ha/r^2 := by
  obtain ⟨a,b,c,d⟩ := F.2.1
  --> a : gr 0 ≤ ha;  b : gr 0 * gl 0 ≤ 1;  c : 1 ≤ hb * gr 2200000
  --> d : ∑ t ∈ range 28, cl t / tt t ≤ gr 2200000
  obtain ⟨a0,b0⟩ := F.1.2
  --> a0 : 0 ≤ ha;  b0 : 0 ≤ hb
  obtain ⟨p,q⟩ := gpos F r
  --> p : 0 ≤ gl r;  q : 0 ≤ gu r
  have gp (i) : 0<gr i := Real.exp_pos _
  rw [le_div_iff₀' h]
  --> ⊢ r * gl r ≤ 1 ∧ 1 / r ≤ gu r + hb + ha / r ^ 2
  have k (n) : n≤2200000 → r≤ gr n → r*gl r≤1 ∧ 1/r≤ gu r+hb+ha/r^2 := by
    induction n with
    | zero =>
      --> ⊢ 0 ≤ 2200000 → r ≤ gr 0 → r * gl r ≤ 1 ∧ 1 / r ≤ gu r + hb + ha / r ^ 2
      intro _ l
      --> a✝ : 0 ≤ 2200000;  l : r ≤ gr 0
      refine ⟨(mul_le_mul l (anti F le_rfl h.le).1 p (gp _).le).trans b,?_⟩
      --> ⊢ 1 / r ≤ gu r + hb + ha / r ^ 2
      have : 1/r≤ ha/r^2 := by field_simp; /-> ⊢ r ≤ ha -/ linarith
      linarith
    | succ n ih =>
      --> ih : n ≤ 2200000 → r ≤ gr n → r * gl r ≤ 1 ∧ 1 / r ≤ gu r + hb + ha / r ^ 2
      --> ⊢ n + 1 ≤ 2200000 → r ≤ gr (n + 1) → r * gl r ≤ 1 ∧ 1 / r ≤ gu r + hb + ha / r ^ 2
      intro hn l
      --> hn : n + 1 ≤ 2200000;  l : r ≤ gr (n + 1)
      rcases le_total r (gr n) with m|m
      --> m : r ≤ gr n
      · exact ih (by omega) m
      --> m : gr n ≤ r
      obtain ⟨u,v⟩ := F.2.2.1 n hn
      --> u : gr (n + 1) * gl (gr n) ≤ 1;  v : 1 / gr n ≤ gu (gr (n + 1)) + hb + ha / gr (n + 1) ^ 2
      refine ⟨(mul_le_mul l (anti F (gp _).le m).1 p (gp _).le).trans u,(one_div_le_one_div_of_le (gp _) m).trans (v.trans ?_)⟩
      --> ⊢ gu (gr (n + 1)) + hb + ha / gr (n + 1) ^ 2 ≤ gu r + hb + ha / r ^ 2
      have := (anti F h.le l).2
      --> this : gu (gr (n + 1)) ≤ gu r
      gcongr
  rcases le_total r (gr 2200000) with m|m
  --> m : r ≤ gr 2200000
  · exact k _ le_rfl m
  --> m : gr 2200000 ≤ r
  constructor
  --> ⊢ r * gl r ≤ 1
  · have : r^2*gl r≤ r := by
      refine le_trans ?_ (d.trans m)
      --> ⊢ r ^ 2 * gl r ≤ ∑ t ∈ range 28, cl t / tt t
      rw [gl,mul_sum]; refine rsl fun t ht => ?_
      --> t : ℕ;  ht : t < 28  ⊢ r ^ 2 * (cl t * Real.exp (-tt t * r ^ 2)) ≤ cl t / tt t
      obtain ⟨u,v,_⟩ := F.1.1 t ht
      --> u : 0 < tt t;  v : 0 ≤ cl t;  right✝ : 0 ≤ cu t
      have : tt t*r^2/Real.exp (tt t*r^2)≤1 := by rw [div_le_one (Real.exp_pos _)]; /-> ⊢ tt t * r ^ 2 ≤ Real.exp (tt t * r ^ 2) -/ linarith [Real.add_one_le_exp (tt t*r^2)]
      rw [le_div_iff₀ u,neg_mul,Real.exp_neg]
      --> ⊢ r ^ 2 * (cl t * (Real.exp (tt t * r ^ 2))⁻¹) * tt t ≤ cl t
      linear_combination mul_le_mul_of_nonneg_left this v
    nlinarith
  --> ⊢ 1 / r ≤ gu r + hb + ha / r ^ 2
  · have : 1/r≤ hb := by rw [div_le_iff₀ h]; /-> ⊢ 1 ≤ hb * r -/ nlinarith
    have : 0≤ ha/r^2 := by positivity
    linarith
lemma sandU (F : Facts) (y : Space) : 1/‖y‖≤ gu ‖y‖+hb+ha/‖y‖^2 := by
  rcases (norm_nonneg y).eq_or_lt with h|h
  --> h : 0 = ‖y‖
  · simpa [← h] using add_nonneg (gpos F 0).2 F.1.2.2
  --> h : 0 < ‖y‖
  · exact (sand F h).2
@[fun_prop] lemma guc : Continuous gu := by unfold gu; /-> ⊢ Continuous fun r => ∑ t ∈ range 28, cu t * Real.exp (-tt t * r ^ 2) -/ fun_prop
@[fun_prop] lemma glc : Continuous gl := by unfold gl; /-> ⊢ Continuous fun r => ∑ t ∈ range 28, cl t * Real.exp (-tt t * r ^ 2) -/ fun_prop
abbrev Cf := Fin 20 → Space
noncomputable def ed (d : Fin 3) : Space := EuclideanSpace.single d 1
noncomputable def DD (ψ : Cf → ℝ) (i : Fin 20) (d : Fin 3) (x : Cf) := fderiv ℝ ψ x (Pi.single i (ed d))
noncomputable def KK (ψ : Cf → ℝ) (i : Fin 20) (x : Cf) := ∑ d,DD ψ i d x^2
lemma DDc {ψ} (h : ContDiff ℝ 1 ψ) (i d) : Continuous (DD ψ i d) := (h.continuous_fderiv one_ne_zero).clm_apply continuous_const
lemma znp (n) : 0≤ zn n := Nat.cast_nonneg _
lemma zns : ∑ n ∈ range 6,zn n=20 := by norm_num [sum_range_succ,zn]
lemma nuq : nuclei=(List.range 6).map fun n => (zn n,pt (rn n)) := by
  have this (p) : pt p= !₂[p 0,p 1,p 2] := by ext d; /-> d : Fin 3  ⊢ (pt p).ofLp d = !₂[p 0, p 1, p 2].ofLp d -/ fin_cases d <;> rfl
  simp [nuclei,List.range_succ,zn,this,rn]
lemma pot (x : Cf) : (molecule 20 10 nuclei).potential x=∑ i,(∑ j ∈ Iio i,1/‖x i-x j‖-∑ n ∈ range 6,zn n*(1/‖x i-pt (rn n)‖))+en := by
  change coulomb _ _+_=_
  --> ⊢ coulomb nuclei x + nuclearRepulsion nuclei = …
  rw [nuq]; congr 1
  --> ⊢ coulomb (List.map (fun n => (zn n, pt (rn n))) (List.range 6)) x = …
  · refine sum_congr rfl fun i _ => ?_
    --> i : Fin 20;  x✝ : i ∈ univ
    --> ⊢ ∑ j < i, 1 / ‖x i - x j‖ - (List.map (fun n => n.1 / ‖x i - n.2‖) …).sum = ∑ j < i, 1 / ‖x i - x j‖ - …
    simp only [mul_one_div]; /-> ⊢ … = ∑ j < i, 1 / ‖x i - x j‖ - ∑ x_1 ∈ range 6, zn x_1 / ‖x i - pt (rn x_1)‖ -/ rfl
  --> ⊢ nuclearRepulsion (List.map (fun n => (zn n, pt (rn n))) (List.range 6)) = en
  · simp only [en,← ptd,Real.sqrt_sq (norm_nonneg _)]
    --> ⊢ … = ∑ x ∈ range 6, ∑ x_1 ∈ range x, zn x_1 * zn x / ‖pt (rn x_1) - pt (rn x)‖
    simp [List.range_succ,nuclearRepulsion,sum_range_succ]; ring
lemma aen (i : Fin 20) (p : Space) : ∀ᵐ x : Cf,0<‖x i-p‖ := by
  filter_upwards [Measure.ae_eval_ne (fun _ : Fin 20 => (volume : Measure Space)) i p] with x h
  --> x : Cf;  h : x i ≠ p
  simpa [sub_eq_zero] using h
lemma aep (i j : Fin 20) : ∀ᵐ x : Cf,i≠j → 0<‖x i-x j‖ := by
  by_cases h : i=j
  --> h : i = j
  · simp [h]
  --> h : ¬i = j
  let L : Cf →ₗ[ℝ] Space := (LinearMap.proj i : Cf →ₗ[ℝ] Space)-(LinearMap.proj j : Cf →ₗ[ℝ] Space)
  have := Measure.addHaar_submodule (volume : Measure Cf) (LinearMap.ker L) (fun e => by
    --> e : L.ker = ⊤  ⊢ False
    have : Pi.single i (ed 0) ∈ LinearMap.ker L := by rw [e]; /-> ⊢ Pi.single i (ed 0) ∈ ⊤ -/ trivial
    simp [L,Ne.symm h,ed] at this)
  --> this : volume ↑L.ker = 0
  filter_upwards [measure_eq_zero_iff_ae_notMem.1 this] with x hx _
  --> x : Cf;  hx : x ∉ ↑L.ker;  a✝ : i ≠ j
  exact norm_pos_iff.2 hx
section
variable {ψ : Cf → ℝ} (h : ContDiff ℝ 1 ψ) (k : HasCompactSupport ψ)
include h k
lemma ic {V : Cf → ℝ} (v : Continuous V) : Integrable fun x => V x*ψ x := (v.mul h.continuous).integrable_of_hasCompactSupport k.mul_left
lemma iV {V : Cf → ℝ} (v : Continuous V) : Integrable fun x => V x*ψ x^2 := by simpa [pow_two,mul_assoc] using ic h k (v.mul h.continuous)
lemma iK (i) : Integrable (KK ψ i) := integrable_finset_sum _ fun d _ => by
  --> ⊢ Integrable (fun a => DD ψ i d a ^ 2) volume
  simp only [pow_two]
  --> ⊢ Integrable (fun a => DD ψ i d a * DD ψ i d a) volume
  exact ((DDc h i d).mul (DDc h i d)).integrable_of_hasCompactSupport (k.fderiv_apply ℝ _).mul_left
lemma hardy0 (i) (y : Cf → Space) (yc : Continuous y) (hy : ∀ x (t:ℝ) d,y (x+t•(Pi.single i (ed d):Cf))=y x+t•ed d) {e : ℝ} (he : 0<e) :
    Integrable (fun x => ‖y x‖^2/(‖y x‖^2+e)^2*ψ x^2) ∧ ∫ x,‖y x‖^2/(‖y x‖^2+e)^2*ψ x^2≤4*∫ x,KK ψ i x := by
  let w x := (‖y x‖^2+e)⁻¹
  have wc : Continuous w := Continuous.inv₀ (by fun_prop) fun x => by positivity
  have pc := h.continuous
  --> pc : Continuous ψ
  have dc := DDc h i
  --> dc : ∀ (d : Fin 3), Continuous (DD ψ i d)
  have I : Integrable (fun x => ‖y x‖^2/(‖y x‖^2+e)^2*ψ x^2) := iV h k (Continuous.div (by fun_prop) (by fun_prop) fun x => by positivity)
  have z (d : Fin 3) : HI volume (fun x => ((w x-2*y x d^2*w x^2)*ψ x+2*y x d*w x*DD ψ i d x)*ψ x) 0 := by
    have j := ic h k (V:=fun x => (w x-2*y x d^2*w x^2)*ψ x+2*y x d*w x*DD ψ i d x) (by fun_prop)
    --> j : Integrable (fun x => ((w x - 2 * (y x).ofLp d ^ 2 * w x ^ 2) * ψ x + 2 * (y x).ofLp d * w x * DD ψ i d x) * ψ x) volume
    have j2 := iV h k (V:=fun x => y x d*w x) (by fun_prop)
    --> j2 : Integrable (fun x => (y x).ofLp d * w x * ψ x ^ 2) volume
    refine ⟨j,?_⟩
    --> ⊢ ∫ (x : Cf), ((w x - 2 * (y x).ofLp d ^ 2 * w x ^ 2) * ψ x + 2 * (y x).ofLp d * w x * DD ψ i d x) * ψ x = 0
    have := integral_bilinear_hasLineDerivAt_right_eq_neg_left_of_integrable (μ:=volume) (B:=ContinuousLinearMap.mul ℝ ℝ) (f:=fun _ : Cf => 1) (f':=fun _ => 0) (g:=fun x => y x d*w x*ψ x^2) (g':=fun x => ((w x-2*y x d^2*w x^2)*ψ x+2*y x d*w x*DD ψ i d x)*ψ x) (v:=Pi.single i (ed d)) (by simp) (by simpa using j) (by simpa using j2) (fun x _ => by exact hasDerivAt_const (0:ℝ) (1:ℝ)) (fun x _ => by
      --> x : Cf;  x✝ : x ∈ tsupport fun x => 1
      --> ⊢ HasLineDerivAt ℝ (fun x => (y x).ofLp d * w x * ψ x ^ 2) (… * ψ x) x (Pi.single i (ed d))
      have a : HasDerivAt (fun t : ℝ => ψ (x+t•(Pi.single i (ed d):Cf))) (DD ψ i d x) 0 := (h.differentiable one_ne_zero x).hasFDerivAt.hasLineDerivAt _
      have b := (hasDerivAt_id' (0:ℝ)).const_add (y x d)
      --> b : HasDerivAt (fun x_1 => (y x).ofLp d + x_1) 1 0
      have n (t:ℝ) : ‖y x+t•ed d‖^2=‖y x‖^2-y x d^2+(y x d+t)^2 := by
        simp only [ns,Fin.sum_univ_three]; /-> ⊢ (y x + t • ed d).ofLp 0 ^ 2 + (y x + t • ed d).ofLp 1 ^ 2 + (y x + t • ed d).ofLp 2 ^ 2 = (y x).ofLp 0 ^ 2 + (y x).ofLp 1 ^ 2 + (y x).ofLp 2 ^ 2 - (y x).ofLp d ^ 2 + ((y x).ofLp d + t) ^ 2 -/ fin_cases d <;> simp [ed] <;> ring
      have m (t:ℝ) : (y x+t•ed d) d=y x d+t := by simp [ed]
      simp only [HasLineDerivAt,w,hy,n,m]
      --> ⊢ HasDerivAt (fun t => ((y x).ofLp d + t) * (‖y x‖ ^ 2 - (y x).ofLp d ^ 2 + ((y x).ofLp d + t) ^ 2 + e)⁻¹ * ψ (x + t • Pi.single i (ed d)) ^ 2) ((((‖y x‖ ^ 2 + e)⁻¹ - 2 * (y x).ofLp d ^ 2 * (‖y x‖ ^ 2 + e)⁻¹ ^ 2) * ψ x + 2 * (y x).ofLp d * (‖y x‖ ^ 2 + e)⁻¹ * DD ψ i d x) * ψ x) 0
      exact ((b.fun_mul ((((b.fun_pow 2).const_add (‖y x‖^2-y x d^2)).add_const e).fun_inv (by simp; positivity))).fun_mul (a.fun_pow 2)).congr_deriv (by simp; /-> ⊢ ((‖y x‖ ^ 2 + e)⁻¹ + (y x).ofLp d * (-(2 * (y x).ofLp d) / (‖y x‖ ^ 2 + e) ^ 2)) * ψ x ^ 2 + (y x).ofLp d * (‖y x‖ ^ 2 + e)⁻¹ * (2 * ψ x * DD ψ i d x) = (((‖y x‖ ^ 2 + e)⁻¹ - 2 * (y x).ofLp d ^ 2 * ((‖y x‖ ^ 2 + e) ^ 2)⁻¹) * ψ x + …) * ψ x -/ ring))
    --> this : ∫ (x : Cf), ((ContinuousLinearMap.mul ℝ ℝ) 1) (((w x - 2 * (y x).ofLp d ^ 2 * w x ^ 2) * ψ x + 2 * (y x).ofLp d * w x * DD ψ i d x) * ψ x) = -∫ (x : Cf), ((ContinuousLinearMap.mul ℝ ℝ) 0) ((y x).ofLp d * w x * ψ x ^ 2)
    simpa using this
  refine ⟨I,?_⟩
  --> ⊢ ∫ (x : Cf), ‖y x‖ ^ 2 / (‖y x‖ ^ 2 + e) ^ 2 * ψ x ^ 2 ≤ 4 * ∫ (x : Cf), KK ψ i x
  have := (hi I).le (((hi (iK h k i)).mul 4).add ((HI.us z).mul 2)) fun x => by
    --> x : Cf
    --> ⊢ … ≤ 4 * KK ψ i x + 2 * ∑ i_1, ((w x - 2 * (y x).ofLp i_1 ^ 2 * w x ^ 2) * ψ x + 2 * (y x).ofLp i_1 * w x * DD ψ i i_1 x) * ψ x
    have a : ‖y x‖^2*w x^2≤ w x := by simp only [w]; field_simp; /-> ⊢ ‖y x‖ ^ 2 ≤ ‖y x‖ ^ 2 + e -/ linarith
    have b := mul_le_mul_of_nonneg_right a (sq_nonneg (ψ x))
    --> b : ‖y x‖ ^ 2 * w x ^ 2 * ψ x ^ 2 ≤ w x * ψ x ^ 2
    have c : 0≤∑ d,(2*DD ψ i d x+y x d*w x*ψ x)^2 := by positivity
    rw [div_eq_mul_inv,← inv_pow]; change _*w x^2*_≤_
    --> ⊢ ‖y x‖ ^ 2 * w x ^ 2 * ψ x ^ 2 ≤ …
    simp only [KK,ns,Fin.sum_univ_three] at b c ⊢
    --> b : ((y x).ofLp 0 ^ 2 + (y x).ofLp 1 ^ 2 + (y x).ofLp 2 ^ 2) * w x ^ 2 * ψ x ^ 2 ≤ w x * ψ x ^ 2
    --> c : 0 ≤ (2 * DD ψ i 0 x + (y x).ofLp 0 * w x * ψ x) ^ 2 + (2 * DD ψ i 1 x + (y x).ofLp 1 * w x * ψ x) ^ 2 + (2 * DD ψ i 2 x + (y x).ofLp 2 * w x * ψ x) ^ 2
    --> ⊢ ((y x).ofLp 0 ^ 2 + (y x).ofLp 1 ^ 2 + (y x).ofLp 2 ^ 2) * w x ^ 2 * ψ x ^ 2 ≤ 4 * (DD ψ i 0 x ^ 2 + DD ψ i 1 x ^ 2 + DD ψ i 2 x ^ 2) + 2 * (((w x - 2 * (y x).ofLp 0 ^ 2 * w x ^ 2) * ψ x + 2 * (y x).ofLp 0 * w x * DD ψ i 0 x) * ψ x + ((w x - 2 * (y x).ofLp 1 ^ 2 * w x ^ 2) * ψ x + 2 * (y x).ofLp 1 * w x * DD ψ i 1 x) * ψ x + ((w x - 2 * (y x).ofLp 2 ^ 2 * w x ^ 2) * ψ x + 2 * (y x).ofLp 2 * w x * DD ψ i 2 x) * ψ x)
    linarith
  --> this : ∫ (x : Cf), ‖y x‖ ^ 2 / (‖y x‖ ^ 2 + e) ^ 2 * ψ x ^ 2 ≤ (4 * ∫ (x : Cf), KK ψ i x) + 2 * ∑ i, 0
  simpa using this
lemma coul (F : Facts) (n1 : HI volume (fun x => ψ x^2) 1) (i) (y : Cf → Space) (yc : Continuous y) (hy : ∀ x (t:ℝ) d,y (x+t•(Pi.single i (ed d):Cf))=y x+t•ed d) :
    Integrable (fun x => 1/‖y x‖*ψ x^2) ∧ ∫ x,1/‖y x‖*ψ x^2≤(∫ x,gu ‖y x‖*ψ x^2)+(hb+4*ha*∫ x,KK ψ i x) := by
  have H (n:ℕ) := hardy0 h k i y yc hy (e:=1/(n+1)) (by positivity)
  --> H : ∀ (n : ℕ), Integrable (fun x => ‖y x‖ ^ 2 / (‖y x‖ ^ 2 + 1 / (↑n + 1)) ^ 2 * ψ x ^ 2) volume ∧ ∫ (x : Cf), ‖y x‖ ^ 2 / (‖y x‖ ^ 2 + 1 / (↑n + 1)) ^ 2 * ψ x ^ 2 ≤ 4 * ∫ (x : Cf), KK ψ i x
  have pc := h.continuous
  --> pc : Continuous ψ
  have T (x) : Filter.Tendsto (fun n : ℕ => ‖y x‖^2/(‖y x‖^2+1/(n+1))^2*ψ x^2) Filter.atTop (nhds (ψ x^2/‖y x‖^2)) := by
    by_cases z : ‖y x‖=0
    --> z : ‖y x‖ = 0
    · simp [z]
    --> z : ¬‖y x‖ = 0
    have := ((tendsto_const_nhds (x:=‖y x‖^2)).div (((tendsto_one_div_add_atTop_nhds_zero_nat (𝕜:=ℝ)).const_add (‖y x‖^2)).pow 2) (by positivity)).mul_const (ψ x^2)
    --> this : Filter.Tendsto (fun x_1 => ((fun x_2 => ‖y x‖ ^ 2) / fun x_2 => (‖y x‖ ^ 2 + 1 / (↑x_2 + 1)) ^ 2) x_1 * ψ x ^ 2) Filter.atTop (nhds (‖y x‖ ^ 2 / (‖y x‖ ^ 2 + 0) ^ 2 * ψ x ^ 2))
    rwa [show ‖y x‖^2/(‖y x‖^2+0)^2*ψ x^2=ψ x^2/‖y x‖^2 by rw [add_zero]; field_simp] at this
  have L : ∫⁻ x,ENNReal.ofReal (ψ x^2/‖y x‖^2)≤ENNReal.ofReal (4*∫ x,KK ψ i x) := by
    rw [← lintegral_congr fun x => (ENNReal.tendsto_ofReal (T x)).liminf_eq]
    --> ⊢ ∫⁻ (a : Cf), Filter.liminf (fun a_1 => ENNReal.ofReal (‖y a‖ ^ 2 / (‖y a‖ ^ 2 + 1 / (↑a_1 + 1)) ^ 2 * ψ a ^ 2)) Filter.atTop ≤ …
    refine (lintegral_liminf_le' fun n => (H n).1.aemeasurable.ennreal_ofReal).trans (Filter.liminf_le_of_frequently_le' (.of_forall fun n => ?_))
    --> n : ℕ  ⊢ ∫⁻ (a : Cf), ENNReal.ofReal (‖y a‖ ^ 2 / (‖y a‖ ^ 2 + 1 / (↑n + 1)) ^ 2 * ψ a ^ 2) ≤ …
    rw [← ofReal_integral_eq_lintegral_ofReal (H n).1 (.of_forall fun x => by positivity)]
    --> ⊢ ENNReal.ofReal (∫ (x : Cf), ‖y x‖ ^ 2 / (‖y x‖ ^ 2 + 1 / (↑n + 1)) ^ 2 * ψ x ^ 2) ≤ …
    exact ENNReal.ofReal_le_ofReal (H n).2
  have p : 0≤ᵐ[volume] fun x => ψ x^2/‖y x‖^2 := .of_forall fun x => by positivity
  have I : Integrable fun x => ψ x^2/‖y x‖^2 := ⟨Measurable.aestronglyMeasurable (by fun_prop),(hasFiniteIntegral_iff_ofReal p).2 (L.trans_lt ENNReal.ofReal_lt_top)⟩
  rw [← ofReal_integral_eq_lintegral_ofReal I p,ENNReal.ofReal_le_ofReal_iff (by unfold KK; positivity)] at L
  --> L : ∫ (x : Cf), ψ x ^ 2 / ‖y x‖ ^ 2 ≤ 4 * ∫ (x : Cf), KK ψ i x
  have J := ((hi (iV h k (V:=fun x => gu ‖y x‖) (by fun_prop))).add (n1.mul hb)).add ((hi I).mul ha)
  --> J : HI volume (fun x => gu ‖y x‖ * ψ x ^ 2 + hb * ψ x ^ 2 + ha * (ψ x ^ 2 / ‖y x‖ ^ 2)) ((∫ (x : Cf), gu ‖y x‖ * ψ x ^ 2) + hb * 1 + ha * ∫ (x : Cf), ψ x ^ 2 / ‖y x‖ ^ 2)
  have l (x) : 1/‖y x‖*ψ x^2≤ gu ‖y x‖*ψ x^2+hb*ψ x^2+ha*(ψ x^2/‖y x‖^2) := by linear_combination mul_le_mul_of_nonneg_right (sandU F (y x)) (sq_nonneg (ψ x))
  have M : Integrable (fun x => 1/‖y x‖*ψ x^2) := J.i.mono' (Measurable.aestronglyMeasurable (by fun_prop)) (.of_forall fun x => by rw [Real.norm_of_nonneg (by positivity)]; /-> x : Cf  ⊢ 1 / ‖y x‖ * ψ x ^ 2 ≤ gu ‖y x‖ * ψ x ^ 2 + hb * ψ x ^ 2 + ha * (ψ x ^ 2 / ‖y x‖ ^ 2) -/ exact l x)
  exact ⟨M,by linarith [(hi M).le J l,mul_le_mul_of_nonneg_left L F.1.2.1]⟩
end
noncomputable def VV (u v : ℝ → ℝ) (x : Cf) := ∑ i,(∑ j ∈ Iio i,u ‖x i-x j‖-∑ n ∈ range 6,zn n*v ‖x i-pt (rn n)‖)
noncomputable abbrev Mo := molecule 20 10 nuclei
lemma st1 {ψ} (s : Mo.IsState ψ) : HI volume (fun x => ψ x^2) 1 := ⟨integrable_of_integral_eq_one s.2.2.2,s.2.2.2⟩
lemma ener (F : Facts) {ψ} (s : Mo.IsState ψ) :
    (0.5-80*ha)*(∑ i,∫ x,KK ψ i x)+(∫ x,VV gl gu x*ψ x^2)-400*hb+en≤Mo.energy ψ ∧
    Mo.energy ψ≤(0.5+76*ha)*(∑ i,∫ x,KK ψ i x)+(∫ x,VV gu gl x*ψ x^2)+190*hb+en := by
  have h : ContDiff ℝ 1 ψ := s.1.of_le (by simp)
  have k := s.2.1
  --> k : HasCompactSupport ψ
  have A (i n) := coul h k F (st1 s) i (fun x => x i-pt (rn n)) (by fun_prop) (by intros; simp; /-> i : Fin 20;  n : ℕ;  x✝ : Cf;  t✝ : ℝ;  d✝ : Fin 3  ⊢ x✝ i + t✝ • ed d✝ - pt (rn n) = x✝ i - pt (rn n) + t✝ • ed d✝ -/ abel)
  --> A : ∀ (i : Fin 20) (n : ℕ), Integrable (fun x => 1 / ‖x i - pt (rn n)‖ * ψ x ^ 2) volume ∧ ∫ (x : Cf), 1 / ‖x i - pt (rn n)‖ * ψ x ^ 2 ≤ (∫ (x : Cf), gu ‖x i - pt (rn n)‖ * ψ x ^ 2) + (hb + 4 * ha * ∫ (x : Cf), KK ψ i x)
  have B (i j) (l : j ∈ Iio i) := coul h k F (st1 s) i (fun x => x i-x j) (by fun_prop) (by intros; simp [(mem_Iio.1 l).ne]; /-> i j : Fin 20;  l : j ∈ Iio i;  x✝ : Cf;  t✝ : ℝ;  d✝ : Fin 3  ⊢ x✝ i + t✝ • ed d✝ - x✝ j = x✝ i - x✝ j + t✝ • ed d✝ -/ abel)
  --> B : ∀ (i j : Fin 20), j ∈ Iio i → Integrable (fun x => 1 / ‖x i - x j‖ * ψ x ^ 2) volume ∧ ∫ (x : Cf), 1 / ‖x i - x j‖ * ψ x ^ 2 ≤ (∫ (x : Cf), gu ‖x i - x j‖ * ψ x ^ 2) + (hb + 4 * ha * ∫ (x : Cf), KK ψ i x)
  have E := (((HI.us fun i => hi (iK h k i)).mul (1/2)).add (HI.us fun i => (HI.sum _ fun j l => hi (B i j l).1).sub (HI.rs 6 fun n _ => (hi (A i n).1).mul (zn n)))).add ((st1 s).mul en)
  --> E : HI volume (fun x => 1 / 2 * ∑ i, KK ψ i x + ∑ i, (∑ i_1 < i, 1 / ‖x i - x i_1‖ * ψ x ^ 2 - ∑ i_1 ∈ range 6, zn i_1 * (1 / ‖x i - pt (rn i_1)‖ * ψ x ^ 2)) + en * ψ x ^ 2) ((1 / 2 * ∑ i, ∫ (x : Cf), KK ψ i x) + ∑ i, ((∑ i_1 < i, ∫ (x : Cf), 1 / ‖x i - x i_1‖ * ψ x ^ 2) - ∑ i_1 ∈ range 6, zn i_1 * ∫ (x : Cf), 1 / ‖x i - pt (rn i_1)‖ * ψ x ^ 2) + en * 1)
  have E2 : Mo.energy ψ=_ := (E.c (fun x => by
    --> x : Cf
    --> ⊢ 1 / 2 * ∑ i, KK ψ i x + ∑ i, (∑ i_1 < i, 1 / ‖x i - x i_1‖ * ψ x ^ 2 - ∑ i_1 ∈ range 6, zn i_1 * (1 / ‖x i - pt (rn i_1)‖ * ψ x ^ 2)) + en * ψ x ^ 2 = kinetic Mo.mass ψ x + Mo.potential x * ψ x ^ 2
    rw [pot]; simp only [kinetic,molecule,KK,DD,ed,← mul_assoc,← sum_mul,← sub_mul,← sum_div]; ring) rfl).e
  --> E2 : Mo.energy ψ = (1 / 2 * ∑ i, ∫ (x : Cf), KK ψ i x) + ∑ i, ((∑ i_1 < i, ∫ (x : Cf), 1 / ‖x i - x i_1‖ * ψ x ^ 2) - ∑ i_1 ∈ range 6, zn i_1 * ∫ (x : Cf), 1 / ‖x i - pt (rn i_1)‖ * ψ x ^ 2) + en * 1
  have V (u v) (hu : Continuous u) (hv : Continuous v) := ((HI.us fun i => (HI.sum (Iio i) fun j l => hi (iV h k (V:=fun x => u ‖x i-x j‖) (by fun_prop))).sub (HI.rs 6 fun n _ => (hi (iV h k (V:=fun x => v ‖x i-pt (rn n)‖) (by fun_prop))).mul (zn n))).c (g:=fun x => VV u v x*ψ x^2) (fun x => by simp only [VV,← mul_assoc,← sum_mul,← sub_mul]) rfl).e
  --> V : ∀ (u v : ℝ → ℝ), Continuous u → Continuous v → ∫ (x : Cf), VV u v x * ψ x ^ 2 = ∑ i, ((∑ i_1 < i, ∫ (x : Cf), u ‖x i - x i_1‖ * ψ x ^ 2) - ∑ i_1 ∈ range 6, zn i_1 * ∫ (x : Cf), v ‖x i - pt (rn i_1)‖ * ψ x ^ 2)
  rw [E2,V _ _ glc guc,V _ _ guc glc]
  have a (i n) := integral_mono_ae (iV h k (V:=fun x => gl ‖x i-pt (rn n)‖) (by fun_prop)) (A i n).1 ((aen i (pt (rn n))).mono fun x l => mul_le_mul_of_nonneg_right (sand F l).1 (sq_nonneg _))
  --> a : ∀ (i : Fin 20) (n : ℕ), ∫ (x : Cf), gl ‖x i - pt (rn n)‖ * ψ x ^ 2 ≤ ∫ (x : Cf), 1 / ‖x i - pt (rn n)‖ * ψ x ^ 2
  --> ⊢ (long)
  have b (i j l) := integral_mono_ae (iV h k (V:=fun x => gl ‖x i-x j‖) (by fun_prop)) (B i j l).1 ((aep i j).mono fun x m => mul_le_mul_of_nonneg_right (sand F (m (mem_Iio.1 l).ne')).1 (sq_nonneg _))
  --> b : ∀ (i j : Fin 20), j ∈ Iio i → ∫ (x : Cf), gl ‖x i - x j‖ * ψ x ^ 2 ≤ ∫ (x : Cf), 1 / ‖x i - x j‖ * ψ x ^ 2
  --> ⊢ (long)
  constructor
  --> ⊢ … + ∑ i, ((∑ i_1 < i, ∫ (x : Cf), gl ‖x i - x i_1‖ * ψ x ^ 2) - ∑ i_1 ∈ range 6, zn i_1 * ∫ (x : Cf), gu ‖x i - pt (rn i_1)‖ * ψ x ^ 2) - 400 * hb + en ≤ (1 / 2 * ∑ i, ∫ (x : Cf), KK ψ i x) + ∑ i, ((∑ i_1 < i, ∫ (x : Cf), 1 / ‖x i - x i_1‖ * ψ x ^ 2) - ∑ i_1 ∈ range 6, zn i_1 * ∫ (x : Cf), 1 / ‖x i - pt (rn i_1)‖ * ψ x ^ 2) + en * 1
  · have := sum_le_sum (s:=univ) fun i _ => sub_le_sub (sum_le_sum (b i)) (rsl (n:=6) fun n _ => mul_le_mul_of_nonneg_left (A i n).2 (znp n))
    --> this : ∑ i, ((∑ i_1 < i, ∫ (x : Cf), gl ‖x i - x i_1‖ * ψ x ^ 2) - ∑ i_1 ∈ range 6, zn i_1 * ((∫ (x : Cf), gu ‖x i - pt (rn i_1)‖ * ψ x ^ 2) + (hb + 4 * ha * ∫ (x : Cf), KK ψ i x))) ≤ ∑ i, ((∑ i_1 < i, ∫ (x : Cf), 1 / ‖x i - x i_1‖ * ψ x ^ 2) - ∑ i_1 ∈ range 6, zn i_1 * ∫ (x : Cf), 1 / ‖x i - pt (rn i_1)‖ * ψ x ^ 2)
    simp only [mul_add,sum_add_distrib,sum_sub_distrib,← sum_mul,zns,← mul_sum,sum_const,card_univ,Fintype.card_fin,nsmul_eq_mul,Nat.cast_ofNat] at this ⊢
    --> this : (∑ x, ∑ i < x, ∫ (x_1 : Cf), gl ‖x_1 x - x_1 i‖ * ψ x_1 ^ 2) - ((∑ x, ∑ x_1 ∈ range 6, zn x_1 * ∫ (x_2 : Cf), gu ‖x_2 x - pt (rn x_1)‖ * ψ x_2 ^ 2) + (20 * 20 * hb + 20 * (4 * ha * ∑ i, ∫ (x : Cf), KK ψ i x))) ≤ (∑ x, ∑ i < x, ∫ (x_1 : Cf), 1 / ‖x_1 x - x_1 i‖ * ψ x_1 ^ 2) - ∑ x, ∑ i ∈ range 6, zn i * ∫ (x_1 : Cf), 1 / ‖x_1 x - pt (rn i)‖ * ψ x_1 ^ 2
    --> ⊢ … + ((∑ x, ∑ i < x, ∫ (x_1 : Cf), gl ‖x_1 x - x_1 i‖ * ψ x_1 ^ 2) - ∑ x, ∑ i ∈ range 6, zn i * ∫ (x_1 : Cf), gu ‖x_1 x - pt (rn i)‖ * ψ x_1 ^ 2) - 400 * hb + en ≤ (1 / 2 * ∑ i, ∫ (x : Cf), KK ψ i x) + ((∑ x, ∑ i < x, ∫ (x_1 : Cf), 1 / ‖x_1 x - x_1 i‖ * ψ x_1 ^ 2) - ∑ x, ∑ i ∈ range 6, zn i * ∫ (x_1 : Cf), 1 / ‖x_1 x - pt (rn i)‖ * ψ x_1 ^ 2) + en * 1
    linarith
  --> ⊢ (1 / 2 * ∑ i, ∫ (x : Cf), KK ψ i x) + ∑ i, ((∑ i_1 < i, ∫ (x : Cf), 1 / ‖x i - x i_1‖ * ψ x ^ 2) - ∑ i_1 ∈ range 6, zn i_1 * ∫ (x : Cf), 1 / ‖x i - pt (rn i_1)‖ * ψ x ^ 2) + en * 1 ≤ … + ∑ i, ((∑ i_1 < i, ∫ (x : Cf), gu ‖x i - x i_1‖ * ψ x ^ 2) - ∑ i_1 ∈ range 6, zn i_1 * ∫ (x : Cf), gl ‖x i - pt (rn i_1)‖ * ψ x ^ 2) + 190 * hb + en
  · have := sum_le_sum (s:=univ) fun i _ => sub_le_sub (sum_le_sum fun j l => (B i j l).2) (rsl (n:=6) fun n _ => mul_le_mul_of_nonneg_left (a i n) (znp n))
    --> this : ∑ i, ((∑ i_1 < i, ∫ (x : Cf), 1 / ‖x i - x i_1‖ * ψ x ^ 2) - ∑ i_1 ∈ range 6, zn i_1 * ∫ (x : Cf), 1 / ‖x i - pt (rn i_1)‖ * ψ x ^ 2) ≤ ∑ i, (∑ i_1 < i, ((∫ (x : Cf), gu ‖x i - x i_1‖ * ψ x ^ 2) + (hb + 4 * ha * ∫ (x : Cf), KK ψ i x)) - ∑ i_1 ∈ range 6, zn i_1 * ∫ (x : Cf), gl ‖x i - pt (rn i_1)‖ * ψ x ^ 2)
    have c : ∑ i : Fin 20,∑ j ∈ Iio i,hb=190*hb := by simp only [sum_const,Fin.card_Iio]; simp [Fin.sum_univ_succ]; ring
    have d : ∑ i : Fin 20,∑ j ∈ Iio i,4*ha*∫ x,KK ψ i x≤19*(4*ha*∑ i,∫ x,KK ψ i x) := by
      rw [mul_sum,mul_sum]; refine sum_le_sum fun i _ => ?_
      --> i : Fin 20;  x✝ : i ∈ univ
      --> ⊢ ∑ j < i, 4 * ha * ∫ (x : Cf), KK ψ i x ≤ 19 * (4 * ha * ∫ (x : Cf), KK ψ i x)
      rw [sum_const,Fin.card_Iio,nsmul_eq_mul]
      --> ⊢ ↑↑i * (4 * ha * ∫ (x : Cf), KK ψ i x) ≤ 19 * (4 * ha * ∫ (x : Cf), KK ψ i x)
      have := F.1.2.1
      --> this : 0 ≤ ha
      exact mul_le_mul_of_nonneg_right (by exact_mod_cast Nat.le_of_lt_succ i.2) (by unfold KK; /-> ⊢ 0 ≤ 4 * ha * ∫ (x : Cf), ∑ d, DD ψ i d x ^ 2 -/ positivity)
    simp only [sum_add_distrib,sum_sub_distrib] at this ⊢
    --> this : (∑ x, ∑ i < x, ∫ (x_1 : Cf), 1 / ‖x_1 x - x_1 i‖ * ψ x_1 ^ 2) - ∑ x, ∑ i ∈ range 6, zn i * ∫ (x_1 : Cf), 1 / ‖x_1 x - pt (rn i)‖ * ψ x_1 ^ 2 ≤ (∑ x, ∑ x_1 < x, ∫ (x_2 : Cf), gu ‖x_2 x - x_2 x_1‖ * ψ x_2 ^ 2) + (∑ x, ∑ x < x, hb + ∑ x, ∑ x_1 < x, 4 * ha * ∫ (x_2 : Cf), KK ψ x x_2) - ∑ x, ∑ i ∈ range 6, zn i * ∫ (x_1 : Cf), gl ‖x_1 x - pt (rn i)‖ * ψ x_1 ^ 2
    --> ⊢ (1 / 2 * ∑ i, ∫ (x : Cf), KK ψ i x) + ((∑ x, ∑ i < x, ∫ (x_1 : Cf), 1 / ‖x_1 x - x_1 i‖ * ψ x_1 ^ 2) - ∑ x, ∑ i ∈ range 6, zn i * ∫ (x_1 : Cf), 1 / ‖x_1 x - pt (rn i)‖ * ψ x_1 ^ 2) + en * 1 ≤ … + ((∑ x, ∑ i < x, ∫ (x_1 : Cf), gu ‖x_1 x - x_1 i‖ * ψ x_1 ^ 2) - ∑ x, ∑ i ∈ range 6, zn i * ∫ (x_1 : Cf), gl ‖x_1 x - pt (rn i)‖ * ψ x_1 ^ 2) + 190 * hb + en
    linarith
open MeasureTheory Numerics Finset
lemma insP (i : Fin 20) : MeasurePreserving (MeasurableEquiv.piFinSuccAbove (fun _ => Space) i).symm ((volume : Measure Space).prod volume) volume := (volume_preserving_piFinSuccAbove (fun _ => Space) i).symm
def ins (i : Fin 20) (y : Space) (z : Fin 19 → Space) : Cf := i.insertNth y z
lemma HI.s1 {f : Cf → ℝ} {a} (h : HI volume f a) (i) : HI volume (fun y => ∫ z,f (ins i y z)) a := by
  have I := (insP i).integrable_comp_of_integrable h.i
  --> I : Integrable (f ∘ ⇑(MeasurableEquiv.piFinSuccAbove (fun x => Space) i).symm) (volume.prod volume)
  exact ⟨I.integral_prod_left,(integral_prod _ I).symm.trans (((insP i).integral_comp' f).trans h.e)⟩
lemma HI.s2 {f : Cf → ℝ} {a} (h : HI volume f a) (i) : HI volume (fun z => ∫ y,f (ins i y z)) a := by
  have I := (insP i).integrable_comp_of_integrable h.i
  --> I : Integrable (f ∘ ⇑(MeasurableEquiv.piFinSuccAbove (fun x => Space) i).symm) (volume.prod volume)
  exact ⟨I.integral_prod_right,(integral_prod_symm _ I).symm.trans (((insP i).integral_comp' f).trans h.e)⟩
noncomputable def pr (p : ℕ) := G (ba p) (pt (bx p))
noncomputable def lin (c : ℕ → ℝ) (x : Space) := ∑ p ∈ range 64,c p*pr p x
noncomputable def bil (m : ℕ → ℕ → ℝ) (c d : ℕ → ℝ) := ∑ p ∈ range 64,∑ q ∈ range 64,c p*d q*m p q
lemma bilI {w : Space → ℝ} {f : ℕ → Space → ℝ} {m} (h : ∀ p<64,∀ q<64,HI volume (fun x => w x*(f p x*f q x)) (m p q)) (c d) : HI volume (fun x => w x*((∑ p ∈ range 64,c p*f p x)*∑ p ∈ range 64,d p*f p x)) (bil m c d) :=
  (HI.rs 64 fun p a => HI.rs 64 fun q b => (h p a q b).mul (c p*d q)).c (fun x => by rw [sum_mul_sum]; simp only [mul_sum]; exact rsc fun _ _ => rsc fun _ _ => by ring) rfl
lemma pap (F : Facts) {p q} (a : p<64) (b : q<64) : 0<pa p q := add_pos (F.2.2.2.1 p a) (F.2.2.2.1 q b)
lemma prm (F : Facts) {p q} (a : p<64) (b : q<64) (x) : pr p x*pr q x=pk p q*G (pa p q) (pt (px p q)) x := by
  rw [pk,← ptd]; /-> ⊢ pr p x * pr q x = Real.exp (-(ba p * ba q / (ba p + ba q)) * ‖pt (bx p) - pt (bx q)‖ ^ 2) * G (pa p q) (pt (px p q)) x -/ exact Gmul (pap F a b) ..
lemma ovI (F : Facts) (c d) : HI volume (fun x => lin c x*lin d x) (bil ov c d) :=
  (bilI (w:=fun _ => 1) (f:=pr) (m:=ov) (fun p a q b => ((GI (pap F a b) (pt (px p q))).mul (pk p q)).c (fun x => by rw [prm F a b,one_mul]) rfl) c d).c (fun _ => one_mul _) rfl
def ON (k : ℕ) (c : ℕ → ℕ → ℝ) := ∀ j<k,∀ i,bil ov (c i) (c j)=if i=j then 1 else 0
lemma gs (F : Facts) {k c} (h : ON k c) (d : ℕ → ℕ → ℝ) (o : ℕ → ℝ) (p : 0<o k) (ho : ∀ i,bil ov (c i) (c k)=o i) (hd : ∀ i p,d i p=if i=k then c k p/√(o k) else c i p-o i/o k*c k p) : ON (k+1) d := by
  have sy (a b) : bil ov a b=bil ov b a := by rw [← (ovI F a b).e,← (ovI F b a).e]; /-> ⊢ ∫ (x : Space), lin a x * lin b x = ∫ (x : Space), lin b x * lin a x -/ simp only [mul_comm]
  have L (i v) : bil ov (d i) v=if i=k then bil ov (c k) v/√(o k) else bil ov (c i) v-o i/o k*bil ov (c k) v := by
    simp only [bil,hd]; /-> ⊢ ∑ x ∈ range 64, ∑ x_1 ∈ range 64, (if i = k then c k x / √(o k) else c i x - o i / o k * c k x) * v x_1 * ov x x_1 = if i = k then (∑ p ∈ range 64, ∑ q ∈ range 64, c k p * v q * ov p q) / √(o k) else ∑ p ∈ range 64, ∑ q ∈ range 64, c i p * v q * ov p q - o i / o k * ∑ p ∈ range 64, ∑ q ∈ range 64, c k p * v q * ov p q -/ split_ifs <;> simp only [sum_div,mul_sum,← sum_sub_distrib] <;> exact rsc fun _ _ => rsc fun _ _ => by ring
  intro j l i
  --> j : ℕ;  l : j < k + 1;  i : ℕ  ⊢ bil ov (d i) (d j) = if i = j then 1 else 0
  by_cases e : j=k
  --> e : j = k
  · have this (i) : bil ov (c i) (d k)=o i/√(o k) := by rw [sy,L,if_pos rfl,sy,ho]
    rw [e,L,this,this]; split_ifs
    --> h✝ : i = k  ⊢ o k / √(o k) / √(o k) = 1
    · rw [div_div,Real.mul_self_sqrt p.le,div_self p.ne']
    --> h✝ : ¬i = k  ⊢ o i / √(o k) - o i / o k * (o k / √(o k)) = 0
    · field_simp; /-> ⊢ o i * (1 - 1) = √(o k) * 0 -/ ring
  --> e : ¬j = k
  · have l : j<k := by omega
    have z : o j=0 := by rw [← ho,sy,h j l,if_neg (Ne.symm e)]
    have : d j=c j := by ext p; /-> p : ℕ  ⊢ d j p = c j p -/ simp [hd,e,z]
    rw [this,L,h j l,h j l]
    --> ⊢ (if i = k then (if k = j then 1 else 0) / √(o k) else (if i = j then 1 else 0) - o i / o k * if k = j then 1 else 0) = if i = j then 1 else 0
    by_cases m : i=k <;> simp [m,Ne.symm e]
lemma on10 (F : Facts) : ON 10 c10 := by
  obtain ⟨p0,p1,p2,p3,p4,p5,p6,p7,p8,p9⟩ := F.2.2.2.2.1
  --> p0 : 0 < o0 0;  p1 : 0 < o1 1;  p2 : 0 < o2 2;  p3 : 0 < o3 3;  p4 : 0 < o4 4;  p5 : 0 < o5 5
  --> p6 : 0 < o6 6;  p7 : 0 < o7 7;  p8 : 0 < o8 8;  p9 : 0 < o9 9
  have h : ON 0 c0 := fun j l => by omega
  have h : ON 1 c1 := gs F h c1 o0 p0 (fun _ => by rw [bil,o0]) (fun _ _ => by rw [c1])
  have h : ON 2 c2 := gs F h c2 o1 p1 (fun _ => by rw [bil,o1]) (fun _ _ => by rw [c2])
  have h : ON 3 c3 := gs F h c3 o2 p2 (fun _ => by rw [bil,o2]) (fun _ _ => by rw [c3])
  have h : ON 4 c4 := gs F h c4 o3 p3 (fun _ => by rw [bil,o3]) (fun _ _ => by rw [c4])
  have h : ON 5 c5 := gs F h c5 o4 p4 (fun _ => by rw [bil,o4]) (fun _ _ => by rw [c5])
  have h : ON 6 c6 := gs F h c6 o5 p5 (fun _ => by rw [bil,o5]) (fun _ _ => by rw [c6])
  have h : ON 7 c7 := gs F h c7 o6 p6 (fun _ => by rw [bil,o6]) (fun _ _ => by rw [c7])
  have h : ON 8 c8 := gs F h c8 o7 p7 (fun _ => by rw [bil,o7]) (fun _ _ => by rw [c8])
  have h : ON 9 c9 := gs F h c9 o8 p8 (fun _ => by rw [bil,o8]) (fun _ _ => by rw [c9])
  have h : ON 10 c10 := gs F h c10 o9 p9 (fun _ => by rw [bil,o9]) (fun _ _ => by rw [c10])
  exact h
noncomputable def ob (a : ℕ) := lin (c10 a)
noncomputable def dob (d : Fin 3) (a : ℕ) (x : Space) := ∑ p ∈ range 64,c10 a p*(-2*ba p*(x d-bx p d)*pr p x)
@[fun_prop] lemma obs (a) : ContDiff ℝ (⊤:ℕ∞) (ob a) := by
  unfold ob lin pr; simp only [Gp]; /-> ⊢ ContDiff ℝ ↑⊤ fun x => ∑ x_1 ∈ range 64, c10 a x_1 * ∏ x_2, Real.exp (-ba x_1 * (x.ofLp x_2 - (pt (bx x_1)).ofLp x_2) ^ 2) -/ fun_prop
lemma obd (a d x) : HasDerivAt (fun t : ℝ => ob a (x+t•ed d)) (dob d a x) 0 := by
  unfold ob lin dob
  --> ⊢ HasDerivAt (fun t => ∑ p ∈ range 64, c10 a p * pr p (x + t • ed d)) (∑ p ∈ range 64, c10 a p * (-2 * ba p * (x.ofLp d - bx p ↑d) * pr p x)) 0
  apply HasDerivAt.fun_sum; intro p _; apply HasDerivAt.const_mul
  --> p : ℕ;  a✝ : p ∈ range 64
  --> ⊢ HasDerivAt (fun y => pr p (x + y • ed d)) (-2 * ba p * (x.ofLp d - bx p ↑d) * pr p x) 0
  refine (((((hasDerivAt_id' (0:ℝ)).smul_const (ed d)).const_add x).sub_const (pt (bx p))).norm_sq.const_mul (-ba p)).exp.congr_deriv ?_
  --> ⊢ Real.exp (-ba p * ‖x + 0 • ed d - pt (bx p)‖ ^ 2) * (-ba p * (2 * inner ℝ (x + 0 • ed d - pt (bx p)) (1 • ed d))) = -2 * ba p * (x.ofLp d - bx p ↑d) * pr p x
  simp [pr,G,ed,EuclideanSpace.inner_single_right,pt]; /-> ⊢ Real.exp (-(ba p * ‖x - WithLp.toLp 2 fun d => bx p ↑d‖ ^ 2)) * (ba p * (2 * (x.ofLp d - bx p ↑d))) = 2 * ba p * (x.ofLp d - bx p ↑d) * Real.exp (-(ba p * ‖x - WithLp.toLp 2 fun d => bx p ↑d‖ ^ 2)) -/ ring
lemma kiI (F : Facts) (a b) : HI volume (fun x => ∑ d,dob d a x*dob d b x) (bil ki (c10 a) (c10 b)) := by
  refine (HI.rs 64 fun p u => HI.rs 64 fun q v => (HI.us fun d => ((G2 (pap F u v) (pt (px p q)) d (bx p d) (bx q d)).mul (4*ba p*ba q*pk p q)).c (g:=fun x => 4*ba p*ba q*(x d-bx p d)*(x d-bx q d)*(pr p x*pr q x)) (fun x => by rw [prm F u v]; ring) rfl).mul (c10 a p*c10 b q)).c (fun x => ?_) ?_
  --> x : Space
  --> ⊢ ∑ i ∈ range 64, ∑ i_1 ∈ range 64, c10 a i * c10 b i_1 * ∑ i_2, 4 * ba i * ba i_1 * (x.ofLp i_2 - bx i ↑i_2) * (x.ofLp i_2 - bx i_1 ↑i_2) * (pr i x * pr i_1 x) = ∑ d, dob d a x * dob d b x
  · simp only [Fin.sum_univ_three,dob,sum_mul_sum,← sum_add_distrib]; exact rsc fun _ _ => rsc fun _ _ => by ring
  --> ⊢ ∑ i ∈ range 64, ∑ i_1 ∈ range 64, c10 a i * c10 b i_1 * ∑ i_2, 4 * ba i * ba i_1 * pk i i_1 * ((1 / (2 * pa i i_1) + ((pt (px i i_1)).ofLp i_2 - bx i ↑i_2) * ((pt (px i i_1)).ofLp i_2 - bx i_1 ↑i_2)) * nm (pa i i_1)) = bil ki (c10 a) (c10 b)
  · refine rsc fun _ _ => rsc fun _ _ => ?_
    --> x✝² : x✝³ < 64;  x✝ : x✝¹ < 64
    --> ⊢ c10 a x✝³ * c10 b x✝¹ * ∑ i, 4 * ba x✝³ * ba x✝¹ * pk x✝³ x✝¹ * ((1 / (2 * pa x✝³ x✝¹) + ((pt (px x✝³ x✝¹)).ofLp i - bx x✝³ ↑i) * ((pt (px x✝³ x✝¹)).ofLp i - bx x✝¹ ↑i)) * nm (pa x✝³ x✝¹)) = c10 a x✝³ * c10 b x✝¹ * ki x✝³ x✝¹
    simp only [ki,sum_range,Fin.sum_univ_three,ov,pt]; ring
noncomputable def va (x : Space) := ∑ n ∈ range 6,zn n*gl ‖x-pt (rn n)‖
lemma atI (F : Facts) (a b) : HI volume (fun x => va x*(ob a x*ob b x)) (bil att (c10 a) (c10 b)) := by
  refine bilI (f:=pr) (fun p u q v => ?_) _ _
  --> p : ℕ;  u : p < 64;  q : ℕ;  v : q < 64  ⊢ HI volume (fun x => va x * (pr p x * pr q x)) (att p q)
  refine (HI.rs 6 fun n _ => (HI.rs 28 fun t l => ((GG (add_pos (pap F u v) (F.1.1 t l).1) (pt (px p q)) (pt (rn n))).mul (pk p q)).mul (cl t)).mul (zn n)).c (fun x => ?_) (by simp only [ptd,att])
  --> x : Space
  --> ⊢ ∑ i ∈ range 6, zn i * ∑ i_1 ∈ range 28, cl i_1 * (pk p q * (G (pa p q) (pt (px p q)) x * G (tt i_1) (pt (rn i)) x)) = va x * (pr p x * pr q x)
  simp only [prm F u v,va,gl,sum_mul,mul_sum,G]; /-> ⊢ ∑ i ∈ range 6, ∑ i_1 ∈ range 28, zn i * (cl i_1 * (pk p q * (Real.exp (-pa p q * ‖x - pt (px p q)‖ ^ 2) * Real.exp (-tt i_1 * ‖x - pt (rn i)‖ ^ 2)))) = ∑ x_1 ∈ range 6, ∑ i ∈ range 28, zn x_1 * (cl i * Real.exp (-tt i * ‖x - pt (rn x_1)‖ ^ 2)) * (pk p q * Real.exp (-pa p q * ‖x - pt (px p q)‖ ^ 2)) -/ exact rsc fun _ _ => rsc fun _ _ => by ring
lemma erI (F : Facts) (a b c d) : ∃ W : Space → ℝ,(∀ x,HI volume (fun y => gu ‖x-y‖*(ob c y*ob d y)) (W x)) ∧ HI volume (fun x => W x*(ob a x*ob b x)) (bil (fun p q => bil (eri p q) (c10 c) (c10 d)) (c10 a) (c10 b)) := by
  refine ⟨fun x => bil (fun r s => ∑ t ∈ range 28,cu t*pk r s*oo (pa r s) (tt t) (‖pt (px r s)-x‖^2)) (c10 c) (c10 d),fun x => bilI (f:=pr) (fun p u q v => ?_) _ _,bilI (f:=pr) (fun p u q v => ?_) _ _⟩
  --> x : Space;  p : ℕ;  u : p < 64;  q : ℕ;  v : q < 64
  --> ⊢ HI volume (fun x_1 => gu ‖x - x_1‖ * (pr p x_1 * pr q x_1)) (∑ t ∈ range 28, cu t * pk p q * oo (pa p q) (tt t) (‖pt (px p q) - x‖ ^ 2))
  · refine (HI.rs 28 fun t l => (GG (add_pos (pap F u v) (F.1.1 t l).1) (pt (px p q)) x).mul (cu t*pk p q)).c (fun y => ?_) rfl
    --> y : Space
    --> ⊢ ∑ i ∈ range 28, cu i * pk p q * (G (pa p q) (pt (px p q)) y * G (tt i) x y) = gu ‖x - y‖ * (pr p y * pr q y)
    simp only [prm F u v,gu,sum_mul,G,norm_sub_rev x]; /-> ⊢ ∑ i ∈ range 28, cu i * pk p q * (Real.exp (-pa p q * ‖y - pt (px p q)‖ ^ 2) * Real.exp (-tt i * ‖y - x‖ ^ 2)) = ∑ i ∈ range 28, cu i * Real.exp (-tt i * ‖y - x‖ ^ 2) * (pk p q * Real.exp (-pa p q * ‖y - pt (px p q)‖ ^ 2)) -/ exact rsc fun _ _ => by ring
  --> p : ℕ;  u : p < 64;  q : ℕ;  v : q < 64
  --> ⊢ HI volume (fun x => bil (fun r s => ∑ t ∈ range 28, cu t * pk r s * oo (pa r s) (tt t) (‖pt (px r s) - x‖ ^ 2)) (c10 c) (c10 d) * (pr p x * pr q x)) (bil (eri p q) (c10 c) (c10 d))
  · refine (HI.rs 64 fun r w => HI.rs 64 fun s z => (HI.rs 28 fun t l => ((GG (a:=pa p q) (b:=pa r s*tt t/(pa r s+tt t)) (by have := pap F u v; have := pap F w z; have := (F.1.1 t l).1; positivity) (pt (px p q)) (pt (px r s))).mul (pk p q*pk r s*nm (pa r s+tt t))).mul (cu t)).mul (c10 c r*c10 d s)).c (fun x => ?_) (by simp only [bil,eri,ptd])
    --> x : Space
    --> ⊢ ∑ i ∈ range 64, ∑ i_1 ∈ range 64, c10 c i * c10 d i_1 * ∑ i_2 ∈ range 28, cu i_2 * (pk p q * pk i i_1 * nm (pa i i_1 + tt i_2) * (G (pa p q) (pt (px p q)) x * G (pa i i_1 * tt i_2 / (pa i i_1 + tt i_2)) (pt (px i i_1)) x)) = …
    simp only [prm F u v,bil,sum_mul,mul_sum,G,oo,norm_sub_rev x]; exact rsc fun _ _ => rsc fun _ _ => rsc fun _ _ => by ring
section
variable {ι : Type} [Fintype ι] [DecidableEq ι] (sp : ι → ℕ)
open Equiv
noncomputable def sn (σ : Perm ι) : ℝ := if ∀ i,sp (σ i)=sp i then ((Perm.sign σ : ℤ):ℝ) else 0
lemma sn0 {σ} (h : sn sp σ≠0) : ∀ i,sp (σ i)=sp i := by by_contra k; exact h (if_neg k)
lemma snw (σ) {i j} (n : i≠j) (e : sp i=sp j) : sn sp (σ*swap i j)= -sn sp σ := by
  have a (k) : sp (swap i j k)=sp k := by grind
  have : (∀ k,sp ((σ*swap i j) k)=sp k) ↔ ∀ k,sp (σ k)=sp k := ⟨fun h k => by simpa [a] using h (swap i j k),fun h k => by simp [h,a]⟩
  simp only [sn,this]; split_ifs <;> simp [n]
lemma cb1 (σ : Perm ι) (i) (m : Perm ι → ℝ) : ∑ τ : Perm ι,m τ*∏ k ∈ univ.erase i,(if σ k=τ k then (1:ℝ) else 0)=m σ := by
  rw [Fintype.sum_eq_single σ]; /-> ⊢ (m σ * ∏ k ∈ univ.erase i, if σ k = σ k then 1 else 0) = m σ -/ simp
  --> ⊢ ∀ (x : Perm ι), x ≠ σ → (m x * ∏ k ∈ univ.erase i, if σ k = x k then 1 else 0) = 0
  intro τ n
  --> τ : Perm ι;  n : τ ≠ σ  ⊢ (m τ * ∏ k ∈ univ.erase i, if σ k = τ k then 1 else 0) = 0
  rw [prod_boole,if_neg,mul_zero]
  --> ⊢ ¬∀ i_1 ∈ univ.erase i, σ i_1 = τ i_1
  intro h; apply n; ext k
  --> h : ∀ i_1 ∈ univ.erase i, σ i_1 = τ i_1;  k : ι  ⊢ τ k = σ k
  obtain ⟨l,e⟩ := σ.surjective (τ k)
  --> l : ι;  e : σ l = τ k
  have := τ.injective.eq_iff (a:=l) (b:=k)
  --> this : τ l = τ k ↔ l = k
  simp at h; /-> h : ∀ (i_1 : ι), ¬i_1 = i → σ i_1 = τ i_1 -/ grind
lemma cb2 (σ : Perm ι) {i j} (n : i≠j) (m : Perm ι → ℝ) : ∑ τ : Perm ι,m τ*∏ k,(if k=i ∨ k=j then 1 else if σ k=τ k then (1:ℝ) else 0)=m σ+m (σ*swap i j) := by
  rw [Fintype.sum_eq_add σ (σ*swap i j) (by simpa using n)]
  --> ⊢ ((m σ * ∏ k, if k = i ∨ k = j then 1 else if σ k = σ k then 1 else 0) + m (σ * swap i j) * ∏ k, if k = i ∨ k = j then 1 else if σ k = (σ * swap i j) k then 1 else 0) = m σ + m (σ * swap i j)
  · rw [prod_eq_one (by simp),prod_eq_one (fun k _ => by simp only [Perm.mul_apply]; grind)]; /-> ⊢ m σ * 1 + m (σ * swap i j) * 1 = m σ + m (σ * swap i j) -/ simp
  --> ⊢ ∀ (x : Perm ι), x ≠ σ ∧ x ≠ σ * swap i j → (m x * ∏ k, if k = i ∨ k = j then 1 else if σ k = x k then 1 else 0) = 0
  intro τ ⟨a,b⟩
  --> τ : Perm ι;  a : τ ≠ σ;  b : τ ≠ σ * swap i j
  --> ⊢ (m τ * ∏ k, if k = i ∨ k = j then 1 else if σ k = τ k then 1 else 0) = 0
  by_contra z
  --> z : ¬(m τ * ∏ k, if k = i ∨ k = j then 1 else if σ k = τ k then 1 else 0) = 0  ⊢ False
  have h (k) : k=i ∨ k=j ∨ σ k=τ k := by have := prod_ne_zero_iff.1 (right_ne_zero_of_mul z) k (mem_univ _); /-> this : (if k = i ∨ k = j then 1 else if σ k = τ k then 1 else 0) ≠ 0 -/ grind
  clear z
  have g (k) (e : k=i ∨ k=j) : τ k=σ i ∨ τ k=σ j := by
    obtain ⟨l,e⟩ := σ.surjective (τ k)
    --> l : ι;  e : σ l = τ k
    have := τ.injective.eq_iff (a:=l) (b:=k)
    --> this : τ l = τ k ↔ l = k
    have := h l
    --> this : l = i ∨ l = j ∨ σ l = τ l
    grind
  have := g i (.inl rfl); have := g j (.inr rfl); have := τ.injective.ne n
  --> this✝¹ : τ i = σ i ∨ τ i = σ j;  this✝ : τ j = σ i ∨ τ j = σ j;  this : τ i ≠ τ j
  by_cases e : τ i=σ i
  --> e : τ i = σ i
  · apply a; ext k; have := h k; /-> k : ι;  this : k = i ∨ k = j ∨ σ k = τ k  ⊢ τ k = σ k -/ grind
  --> e : ¬τ i = σ i
  · apply b; ext k; have := h k; simp only [Perm.mul_apply]; /-> k : ι;  this : k = i ∨ k = j ∨ σ k = τ k  ⊢ τ k = σ ((swap i j) k) -/ grind
noncomputable def SS (f : Perm ι → ℝ) := ∑ σ,sn sp σ*f σ
noncomputable def NN := ∑ σ,sn sp σ^2
lemma NNp : 0<NN sp := sum_pos' (fun _ _ => sq_nonneg _) ⟨1,mem_univ _,by simp [sn]⟩
lemma SSa (f : ι → Space → ℝ) (x : ι → Space) {i j} (n : i≠j) (e : sp i=sp j) : SS sp (fun σ => ∏ k,f (σ k) (x (swap i j k)))= -SS sp (fun σ => ∏ k,f (σ k) (x k)) := by
  unfold SS
  --> ⊢ ∑ σ, sn sp σ * (fun σ => ∏ k, f (σ k) (x ((swap i j) k))) σ = -∑ σ, sn sp σ * (fun σ => ∏ k, f (σ k) (x k)) σ
  rw [← Equiv.sum_comp (Equiv.mulRight (swap i j)),← sum_neg_distrib]
  --> ⊢ ∑ i_1, sn sp ((Equiv.mulRight (swap i j)) i_1) * … ((Equiv.mulRight (swap i j)) i_1) = ∑ x_1, -(sn sp x_1 * (fun σ => ∏ k, f (σ k) (x k)) x_1)
  refine sum_congr rfl fun σ _ => ?_
  --> σ : Perm ι;  x✝ : σ ∈ univ
  --> ⊢ sn sp ((Equiv.mulRight (swap i j)) σ) * … ((Equiv.mulRight (swap i j)) σ) = -(sn sp σ * (fun σ => ∏ k, f (σ k) (x k)) σ)
  simp only [coe_mulRight,snw sp σ n e,Perm.mul_apply]
  --> ⊢ -sn sp σ * ∏ k, f (σ ((swap i j) k)) (x ((swap i j) k)) = -(sn sp σ * ∏ k, f (σ k) (x k))
  rw [Equiv.prod_comp (swap i j) fun k => f (σ k) (x k)]; /-> ⊢ -sn sp σ * ∏ i, f (σ i) (x i) = -(sn sp σ * ∏ k, f (σ k) (x k)) -/ ring
lemma SS2 (f) : SS sp f^2=SS sp fun σ => SS sp fun τ => f σ*f τ := by
  simp only [SS]; rw [pow_two,sum_mul_sum]; simp only [mul_sum]; /-> ⊢ ∑ i, ∑ j, sn sp i * f i * (sn sp j * f j) = ∑ x, ∑ i, sn sp x * (sn sp i * (f x * f i)) -/ exact sum_congr rfl fun _ _ => sum_congr rfl fun _ _ => by ring
lemma SSm (c f) : c*SS sp f=SS sp fun σ => c*f σ := by simp only [SS,mul_sum,mul_left_comm]
lemma SSs {κ : Type} (s : Finset κ) (f : κ → Perm ι → ℝ) : ∑ d ∈ s,SS sp (f d)=SS sp fun σ => ∑ d ∈ s,f d σ := by simp only [SS,mul_sum]; /-> ⊢ ∑ d ∈ s, ∑ σ, sn sp σ * f d σ = ∑ x, ∑ i ∈ s, sn sp x * f i x -/ exact sum_comm
lemma SSI {f : Perm ι → Cf → ℝ} {a} (h : ∀ σ,HI volume (f σ) (a σ)) : HI volume (fun x => SS sp fun σ => f σ x) (SS sp a) := HI.us fun σ => (h σ).mul _
lemma SSc (c) : SS sp (fun σ => sn sp σ*c)=NN sp*c := by simp only [SS,NN,sum_mul,pow_two,mul_assoc]
lemma SSd {f : Perm ι → Cf → ℝ} (h : ∀ σ,ContDiff ℝ (⊤:ℕ∞) (f σ)) : ContDiff ℝ (⊤:ℕ∞) fun x => SS sp fun σ => f σ x := by unfold SS; /-> ⊢ ContDiff ℝ ↑⊤ fun x => ∑ σ, sn sp σ * (fun σ => f σ x) σ -/ fun_prop
lemma SSh {f : Perm ι → ℝ → ℝ} {a} (h : ∀ σ,HasDerivAt (f σ) (a σ) 0) : HasDerivAt (fun x => SS sp fun σ => f σ x) (SS sp a) 0 := HasDerivAt.fun_sum fun σ _ => (h σ).const_mul _
lemma sb1 (σ : Perm ι) (i) (m : Perm ι → ℝ) : SS sp (fun τ => m τ*∏ k ∈ univ.erase i,(if σ k=τ k then (1:ℝ) else 0))=sn sp σ*m σ := by simp only [SS,← mul_assoc,cb1]
lemma sb2 (σ : Perm ι) {i j} (n : i≠j) (m : ι → ι → ℝ) : SS sp (fun τ => m (τ i) (τ j)*∏ k,(if k=i ∨ k=j then 1 else if σ k=τ k then (1:ℝ) else 0))=sn sp σ*(m (σ i) (σ j)-if sp (σ i)=sp (σ j) then m (σ j) (σ i) else 0) ∨ sn sp σ=0 := by
  refine or_iff_not_imp_right.2 fun z => ?_
  --> z : ¬sn sp σ = 0
  --> ⊢ (SS sp fun τ => m (τ i) (τ j) * ∏ k, if k = i ∨ k = j then 1 else if σ k = τ k then 1 else 0) = sn sp σ * (m (σ i) (σ j) - if sp (σ i) = sp (σ j) then m (σ j) (σ i) else 0)
  simp only [SS,← mul_assoc]; rw [cb2 σ n]; simp only [sn0 sp z]
  --> ⊢ sn sp σ * m (σ i) (σ j) + sn sp (σ * swap i j) * m ((σ * swap i j) i) ((σ * swap i j) j) = sn sp σ * (m (σ i) (σ j) - if sp i = sp j then m (σ j) (σ i) else 0)
  split_ifs with e
  --> e : sp i = sp j  ⊢ … = sn sp σ * (m (σ i) (σ j) - m (σ j) (σ i))
  · simp [snw sp σ n e]; /-> ⊢ sn sp σ * m (σ i) (σ j) + -(sn sp σ * m (σ j) (σ i)) = sn sp σ * (m (σ i) (σ j) - m (σ j) (σ i)) -/ ring
  --> e : ¬sp i = sp j  ⊢ … = sn sp σ * (m (σ i) (σ j) - 0)
  · have : sn sp (σ*swap i j)=0 := by by_contra w; have := sn0 sp w i; simp [sn0 sp z] at this; /-> w : ¬sn sp (σ * swap i j) = 0;  this : sp j = sp i  ⊢ False -/ exact e this.symm
    simp [this]
lemma SSe {f g} (h : ∀ σ,f σ=g σ ∨ sn sp σ=0) : SS sp f=SS sp g := sum_congr rfl fun σ _ => by rcases h σ with e|e <;> simp [e]
end
attribute [irreducible] SS NN
def spn (i : Fin 20) := i.val/10
noncomputable def ph (a : Fin 20) := ob (a.val%10)
noncomputable def Ps (x : Cf) := SS spn fun σ => ∏ k,ph (σ k) (x k)
lemma Pss : ContDiff ℝ (⊤:ℕ∞) Ps := SSd _ fun σ => by unfold ph; /-> ⊢ ContDiff ℝ ↑⊤ fun x => ∏ k, ob (↑(σ k) % 10) (x k) -/ fun_prop
lemma phI (F : Facts) {a b} (e : spn a=spn b) : HI volume (fun x => ph a x*ph b x) (if a=b then 1 else 0) := (ovI F _ _).c (fun _ => rfl) (by
  --> ⊢ bil ov (c10 (↑a % 10)) (c10 (↑b % 10)) = if a = b then 1 else 0
  rw [on10 F _ (Nat.mod_lt _ (by norm_num))]; /-> ⊢ (if ↑a % 10 = ↑b % 10 then 1 else 0) = if a = b then 1 else 0 -/ exact if_congr (by unfold spn at e; omega) rfl rfl)
lemma S2e {ι : Type} [Fintype ι] [DecidableEq ι] (sp : ι → ℕ) {f g : Equiv.Perm ι → Equiv.Perm ι → ℝ} (h : ∀ σ τ,(∀ k,sp (σ k)=sp (τ k)) → f σ τ=g σ τ) : SS sp (fun σ => SS sp (f σ))=SS sp fun σ => SS sp (g σ) :=
  SSe _ fun σ => or_iff_not_imp_right.2 fun a => SSe _ fun τ => or_iff_not_imp_right.2 fun b => h σ τ fun k => by rw [sn0 _ a,sn0 _ b]
lemma phJ (F : Facts) (a b) : Integrable fun x => ph a x*ph b x := (ovI F _ _).i
lemma one (F : Facts) (i) {f : Fin 20 → Fin 20 → Space → ℝ} {m : Fin 20 → Fin 20 → ℝ} (h : ∀ a b,HI volume (f a b) (m a b)) :
    HI volume (fun x : Cf => SS spn fun σ => SS spn fun τ => f (σ i) (τ i) (x i)*∏ k ∈ univ.erase i,ph (σ k) (x k)*ph (τ k) (x k)) (SS spn fun σ => sn spn σ*m (σ i) (σ i)) := by
  have P (u v : Fin 20 → ℝ) : ∏ k,(if k=i then u k else v k)=u i*∏ k ∈ univ.erase i,v k := by
    rw [← mul_prod_erase _ _ (mem_univ i),if_pos rfl]; congr 1; /-> ⊢ (∏ x ∈ univ.erase i, if x = i then u x else v x) = ∏ k ∈ univ.erase i, v k -/ exact prod_congr rfl fun k l => if_neg (ne_of_mem_erase l)
  have I (a b k) : HI volume (fun x => if k=i then f a b x else ph a x*ph b x) (if k=i then m a b else ∫ x,ph a x*ph b x) := by
    split_ifs; exact h a b; /-> h✝ : ¬k = i  ⊢ HI volume (fun x => ph a x * ph b x) (∫ (x : Space), ph a x * ph b x) -/ exact hi (phJ F a b)
  refine (SSI spn fun σ => SSI spn fun τ => HI.pi fun k => I (σ k) (τ k) k).c (fun x => by simp only [P]) ?_
  --> ⊢ (SS spn fun σ => SS spn fun τ => ∏ i_1, if i_1 = i then m (σ i_1) (τ i_1) else ∫ (x : Space), ph (σ i_1) x * ph (τ i_1) x) = SS spn fun σ => sn spn σ * m (σ i) (σ i)
  rw [S2e spn (g:=fun σ τ => m (σ i) (τ i)*∏ k ∈ univ.erase i,(if σ k=τ k then (1:ℝ) else 0)) fun σ τ e => by simp only [fun k => (phI F (e k)).e,P]]
  --> ⊢ (SS spn fun σ => SS spn fun τ => m (σ i) (τ i) * ∏ k ∈ univ.erase i, if σ k = τ k then 1 else 0) = …
  simp only [sb1]
lemma Ps2 (i) (w : ℝ) (x) : (SS spn fun σ => SS spn fun τ => w*(ph (σ i) (x i)*ph (τ i) (x i))*∏ k ∈ univ.erase i,ph (σ k) (x k)*ph (τ k) (x k))=w*Ps x^2 := by
  simp only [Ps,SS2,SSm]; refine S2e _ fun σ τ _ => ?_
  --> σ τ : Equiv.Perm (Fin 20);  x✝ : ∀ (k : Fin 20), spn (σ k) = spn (τ k)
  --> ⊢ … = w * ((∏ k, ph (σ k) (x k)) * ∏ k, ph (τ k) (x k))
  rw [← prod_mul_distrib,← mul_prod_erase univ _ (mem_univ i),mul_assoc]
lemma PN (F : Facts) : HI volume (fun x => Ps x^2) (NN spn) :=
  (one F 0 fun a b => (hi (phJ F a b)).mul 1).c (fun x => by rw [Ps2,one_mul]) (by simp only [(phI F rfl).e,if_true,SSc]; /-> ⊢ NN spn * (1 * 1) = NN spn -/ ring)
lemma s20 (f : ℕ → ℕ → ℝ) : ∑ a : Fin 20,f (a.val/10) (a.val%10)=∑ a ∈ range 10,(f 0 a+f 1 a) := by
  rw [← sum_range fun a => f (a/10) (a%10)]; simp [sum_range_succ]; /-> ⊢ f 0 0 + f 0 1 + f 0 2 + f 0 3 + f 0 4 + f 0 5 + f 0 6 + f 0 7 + f 0 8 + f 0 9 + f 1 0 + f 1 1 + f 1 2 + f 1 3 + f 1 4 + f 1 5 + f 1 6 + f 1 7 + f 1 8 + f 1 9 = f 0 0 + f 1 0 + (f 0 1 + f 1 1) + (f 0 2 + f 1 2) + (f 0 3 + f 1 3) + (f 0 4 + f 1 4) + (f 0 5 + f 1 5) + (f 0 6 + f 1 6) + (f 0 7 + f 1 7) + (f 0 8 + f 1 8) + (f 0 9 + f 1 9) -/ ring
lemma trb (m) : ∑ a ∈ range 10,bil m (c10 a) (c10 a)=∑ p ∈ range 64,∑ q ∈ range 64,dm p q*m p q := by
  simp only [bil,dm,sum_mul,sum_comm (s:=range 10) (t:=range 64)]
lemma tr1 (m) : ∑ i,SS spn (fun σ => sn spn σ*bil m (c10 ((σ i).val%10)) (c10 ((σ i).val%10)))=NN spn*(2*∑ p ∈ range 64,∑ q ∈ range 64,dm p q*m p q) := by
  rw [SSs,← SSc]; refine SSe _ fun σ => .inl ?_
  --> σ : Equiv.Perm (Fin 20)
  --> ⊢ ∑ d, sn spn σ * bil m (c10 (↑(σ d) % 10)) (c10 (↑(σ d) % 10)) = sn spn σ * …
  rw [← mul_sum,Equiv.sum_comp σ fun a => bil m (c10 (a.val%10)) (c10 (a.val%10)),s20 fun _ a => bil m (c10 a) (c10 a),sum_add_distrib,trb,two_mul]
lemma PA (F : Facts) : HI volume (fun x => ∑ i,va (x i)*Ps x^2) (NN spn*(2*ea)) :=
  (HI.us fun i => one F i fun a b => atI F (a.val%10) (b.val%10)).c (fun x => sum_congr rfl fun i _ => Ps2 i _ x) (tr1 _)
lemma PK (F : Facts) : HI volume (fun x => ∑ i,KK Ps i x) (NN spn*(2*ek)) := by
  refine (HI.us fun i => one F i fun a b => kiI F (a.val%10) (b.val%10)).c (fun x => sum_congr rfl fun i _ => ?_) (tr1 _)
  --> x : Cf;  i : Fin 20;  x✝ : i ∈ univ
  --> ⊢ (SS spn fun σ => SS spn fun τ => (∑ d, dob d (↑(σ i) % 10) (x i) * dob d (↑(τ i) % 10) (x i)) * ∏ k ∈ univ.erase i, ph (σ k) (x k) * ph (τ k) (x k)) = KK Ps i x
  have D (d) : DD Ps i d x=SS spn fun σ => dob d ((σ i).val%10) (x i)*∏ k ∈ univ.erase i,ph (σ k) (x k) := by
    refine HasDerivAt.unique ((Pss.differentiable (by simp) x).hasFDerivAt.hasLineDerivAt _) (SSh _ fun σ => ?_)
    --> σ : Equiv.Perm (Fin 20)
    --> ⊢ HasDerivAt (fun t => ∏ k, ph (σ k) ((x + t • Pi.single i (ed d)) k)) (dob d (↑(σ i) % 10) (x i) * ∏ k ∈ univ.erase i, ph (σ k) (x k)) 0
    refine ((obd _ d (x i)).mul_const _).congr_of_eventuallyEq (.of_forall fun t => ?_)
    --> t : ℝ  ⊢ … t = (fun y => ob (↑(σ i) % 10) (x i + y • ed d) * ∏ k ∈ univ.erase i, ph (σ k) (x k)) t
    dsimp only
    --> ⊢ … = ob (↑(σ i) % 10) (x i + t • ed d) * ∏ k ∈ univ.erase i, ph (σ k) (x k)
    rw [← mul_prod_erase univ _ (mem_univ i)]
    --> ⊢ ph (σ i) ((x + t • Pi.single i (ed d)) i) * ∏ x_1 ∈ univ.erase i, ph (σ x_1) ((x + t • Pi.single i (ed d)) x_1) = …
    exact congrArg₂ _ (by simp [ph]) (prod_congr rfl fun k l => by simp [ne_of_mem_erase l])
  simp only [KK,D,SS2,SSs]; refine S2e _ fun σ τ _ => ?_
  --> σ τ : Equiv.Perm (Fin 20);  x✝ : ∀ (k : Fin 20), spn (σ k) = spn (τ k)
  --> ⊢ … = ∑ d, (dob d (↑(σ i) % 10) (x i) * ∏ k ∈ univ.erase i, ph (σ k) (x k)) * (dob d (↑(τ i) % 10) (x i) * ∏ k ∈ univ.erase i, ph (τ k) (x k))
  simp only [Fin.sum_univ_three,prod_mul_distrib]; ring
noncomputable def E4 (a b c d : ℕ) := bil (fun p q => bil (eri p q) (c10 c) (c10 d)) (c10 a) (c10 b)
lemma two (F : Facts) {i j} (n : i≠j) (s t : Fin 20 → Fin 20) : HI volume (fun x : Cf => gu ‖x i-x j‖*∏ k,ph (s k) (x k)*ph (t k) (x k)) (E4 ((s i).val%10) ((t i).val%10) ((s j).val%10) ((t j).val%10)*∏ k,if k=i ∨ k=j then 1 else ∫ x,ph (s k) x*ph (t k) x) := by
  have I : Integrable (fun x : Cf => gu ‖x i-x j‖*∏ k,ph (s k) (x k)*ph (t k) (x k)) := (HI.pi fun k => hi (phJ F (s k) (t k))).i.bdd_mul (c:=gu 0) (Continuous.aestronglyMeasurable (by fun_prop)) (.of_forall fun x => by rw [Real.norm_of_nonneg (gpos F _).2]; /-> x : Cf  ⊢ gu ‖x i - x j‖ ≤ gu 0 -/ exact (anti F le_rfl (norm_nonneg _)).2)
  obtain ⟨W,a,b⟩ := erI F ((s i).val%10) ((t i).val%10) ((s j).val%10) ((t j).val%10)
  --> W : Space → ℝ
  --> a : ∀ (x : Space), HI volume (fun y => gu ‖x - y‖ * (ob (↑(s j) % 10) y * ob (↑(t j) % 10) y)) (W x)
  --> b : HI volume (fun x => W x * (ob (↑(s i) % 10) x * ob (↑(t i) % 10) x)) (bil (fun p q => bil (eri p q) (c10 (↑(s j) % 10)) (c10 (↑(t j) % 10))) (c10 (↑(s i) % 10)) (c10 (↑(t i) % 10)))
  obtain ⟨j,rfl⟩ := Fin.exists_succAbove_eq n.symm
  --> j : Fin 19;  n : i ≠ i.succAbove j
  --> I : Integrable (fun x => gu ‖x i - x (i.succAbove j)‖ * ∏ k, ph (s k) (x k) * ph (t k) (x k)) volume
  --> a : ∀ (x : Space), HI volume (fun y => gu ‖x - y‖ * (ob (↑(s (i.succAbove j)) % 10) y * ob (↑(t (i.succAbove j)) % 10) y)) (W x)
  --> b : HI volume … (bil (fun p q => bil (eri p q) (c10 (↑(s (i.succAbove j)) % 10)) (c10 (↑(t (i.succAbove j)) % 10))) (c10 (↑(s i) % 10)) (c10 (↑(t i) % 10)))
  --> ⊢ HI volume (fun x => gu ‖x i - x (i.succAbove j)‖ * …) (E4 (↑(s i) % 10) (↑(t i) % 10) (↑(s (i.succAbove j)) % 10) (↑(t (i.succAbove j)) % 10) * ∏ k, if k = i ∨ k = i.succAbove j then 1 else …)
  refine ⟨I,?_⟩
  --> ⊢ ∫ (x : Cf), … = … * …
  rw [← ((hi I).s1 i).e,E4,← b.e,← integral_mul_const]; refine integral_congr_ae (.of_forall fun y => ?_)
  --> y : Space
  --> ⊢ (fun x => ∫ (z : Fin 19 → Space), gu ‖ins i x z i - ins i x z (i.succAbove j)‖ * ∏ k, ph (s k) (ins i x z k) * ph (t k) (ins i x z k)) y = (fun a => W a * (ob (↑(s i) % 10) a * ob (↑(t i) % 10) a) * …) y
  have J (k) : HI volume (fun x => (if k=j then gu ‖y-x‖ else 1)*(ph (s (i.succAbove k)) x*ph (t (i.succAbove k)) x)) ((if k=j then W y else 1)*if k=j then 1 else ∫ x,ph (s (i.succAbove k)) x*ph (t (i.succAbove k)) x) := by
    split_ifs with e
    --> e : k = j
    --> ⊢ HI volume (fun x => gu ‖y - x‖ * (ph (s (i.succAbove k)) x * ph (t (i.succAbove k)) x)) (W y * 1)
    · rw [e,mul_one]; /-> ⊢ HI volume (fun x => gu ‖y - x‖ * (ph (s (i.succAbove j)) x * ph (t (i.succAbove j)) x)) (W y) -/ exact a y
    --> e : ¬k = j  ⊢ HI volume (fun x => 1 * …) (1 * …)
    · exact (hi (phJ F _ _)).mul 1
  refine (((HI.pi J).mul (ph (s i) y*ph (t i) y)).c (fun z => ?_) ?_).e
  --> z : Fin 19 → Space
  --> ⊢ ph (s i) y * ph (t i) y * ∏ i_1, (if i_1 = j then gu ‖y - z i_1‖ else 1) * (ph (s (i.succAbove i_1)) (z i_1) * ph (t (i.succAbove i_1)) (z i_1)) = gu ‖ins i y z i - ins i y z (i.succAbove j)‖ * ∏ k, ph (s k) (ins i y z k) * ph (t k) (ins i y z k)
  all_goals
    beta_reduce
    rw [Fin.prod_univ_succAbove _ i,prod_mul_distrib]
    simp only [ins,Fin.insertNth_apply_same,Fin.insertNth_apply_succAbove,prod_ite_eq',mem_univ,if_true,true_or,Fin.succAbove_ne,false_or,Fin.succAbove_right_inj,ph]; ring
lemma ete (p q r s) : et (max p q) (min p q) (max r s) (min r s)=eri p q r s := by
  have a (p q) : pa p q=pa q p := by rw [pa,pa,add_comm]
  have b (p q d) : px p q d=px q p d := by unfold px; /-> ⊢ (ba p * bx p d + ba q * bx q d) / (ba p + ba q) = (ba q * bx q d + ba p * bx p d) / (ba q + ba p) -/ ring
  have c (p q) : pk p q=pk q p := by simp only [pk,sum_range_succ,sum_range_zero]; congr 1; /-> ⊢ -(ba p * ba q / (ba p + ba q)) * (0 + (bx p 0 - bx q 0) ^ 2 + (bx p 1 - bx q 1) ^ 2 + (bx p 2 - bx q 2) ^ 2) = -(ba q * ba p / (ba q + ba p)) * (0 + (bx q 0 - bx p 0) ^ 2 + (bx q 1 - bx p 1) ^ 2 + (bx q 2 - bx p 2) ^ 2) -/ ring
  rw [et,if_pos ⟨min_le_max,min_le_max⟩]
  --> ⊢ eri (max p q) (min p q) (max r s) (min r s) = eri p q r s
  rcases le_total p q with h|h <;> rcases le_total r s with k|k <;> simp only [max_eq_left,max_eq_right,min_eq_left,min_eq_right,h,k,eri,a q p,a s r,b q p,b s r,c q p,c s r]
lemma tr2 : ∑ a : Fin 20,∑ b : Fin 20,(E4 (a.val%10) (a.val%10) (b.val%10) (b.val%10)-if spn a=spn b then E4 (a.val%10) (b.val%10) (b.val%10) (a.val%10) else 0)=er := by
  refine (s20 fun s a => ∑ b : Fin 20,(E4 a a (b.val%10) (b.val%10)-if s=b.val/10 then E4 a (b.val%10) (b.val%10) a else 0)).trans ?_
  --> ⊢ ∑ a ∈ range 10, (∑ b, (E4 a a (↑b % 10) (↑b % 10) - if 0 = ↑b / 10 then E4 a (↑b % 10) (↑b % 10) a else 0) + ∑ b, (E4 a a (↑b % 10) (↑b % 10) - if 1 = ↑b / 10 then E4 a (↑b % 10) (↑b % 10) a else 0)) = er
  have this (s a) := s20 fun t b => E4 a a b b-if s=t then E4 a b b a else 0
  --> this : ∀ (s a : ℕ), ∑ a_1, (E4 a a (↑a_1 % 10) (↑a_1 % 10) - if s = ↑a_1 / 10 then E4 a (↑a_1 % 10) (↑a_1 % 10) a else 0) = ∑ a_1 ∈ range 10, ((E4 a a a_1 a_1 - if s = 0 then E4 a a_1 a_1 a else 0) + (E4 a a a_1 a_1 - if s = 1 then E4 a a_1 a_1 a else 0))
  simp only [this]
  --> ⊢ ∑ x ∈ range 10, (∑ x_1 ∈ range 10, ((E4 x x x_1 x_1 - if True then E4 x x_1 x_1 x else 0) + (E4 x x x_1 x_1 - if 0 = 1 then E4 x x_1 x_1 x else 0)) + ∑ x_1 ∈ range 10, ((E4 x x x_1 x_1 - if 1 = 0 then E4 x x_1 x_1 x else 0) + (E4 x x x_1 x_1 - if True then E4 x x_1 x_1 x else 0))) = er
  trans ∑ a ∈ range 10,∑ b ∈ range 10,(4*E4 a a b b-2*E4 a b b a)
  --> ⊢ … = ∑ a ∈ range 10, ∑ b ∈ range 10, (4 * E4 a a b b - 2 * E4 a b b a)
  · simp only [← sum_add_distrib]; /-> ⊢ ∑ x ∈ range 10, ∑ x_1 ∈ range 10, (… + … + …) = … -/ exact rsc fun _ _ => rsc fun _ _ => by simp; /-> x✝³ : ℕ;  x✝² : x✝³ < 10;  x✝¹ : ℕ;  x✝ : x✝¹ < 10  ⊢ E4 x✝³ x✝³ x✝¹ x✝¹ - E4 x✝³ x✝¹ x✝¹ x✝³ + E4 x✝³ x✝³ x✝¹ x✝¹ + (E4 x✝³ x✝³ x✝¹ x✝¹ + (E4 x✝³ x✝³ x✝¹ x✝¹ - E4 x✝³ x✝¹ x✝¹ x✝³)) = 4 * E4 x✝³ x✝³ x✝¹ x✝¹ - 2 * E4 x✝³ x✝¹ x✝¹ x✝³ -/ ring
  --> ⊢ ∑ a ∈ range 10, ∑ b ∈ range 10, (4 * E4 a a b b - 2 * E4 a b b a) = er
  simp only [E4,bil,mul_sum,← sum_sub_distrib,sum_comm (s:=range 10) (t:=range 64)]
  --> ⊢ ∑ x ∈ range 64, ∑ x_1 ∈ range 64, ∑ x_2 ∈ range 64, ∑ y ∈ range 64, ∑ x_3 ∈ range 10, ∑ x_4 ∈ range 10, (4 * (c10 x_3 x * c10 x_3 x_1 * (c10 x_4 x_2 * c10 x_4 y * eri x x_1 x_2 y)) - 2 * (c10 x_3 x * c10 x_4 x_1 * (c10 x_4 x_2 * c10 x_3 y * eri x x_1 x_2 y))) = er
  refine rsc fun _ _ => rsc fun _ _ => rsc fun _ _ => rsc fun _ _ => ?_
  --> x✝⁷ : ℕ;  x✝⁶ : x✝⁷ < 64;  x✝⁵ : ℕ;  x✝⁴ : x✝⁵ < 64;  x✝³ : ℕ;  x✝² : x✝³ < 64;  x✝¹ : ℕ
  --> x✝ : x✝¹ < 64
  --> ⊢ ∑ x ∈ range 10, ∑ x_1 ∈ range 10, (4 * (c10 x x✝⁷ * c10 x x✝⁵ * (c10 x_1 x✝³ * c10 x_1 x✝¹ * eri x✝⁷ x✝⁵ x✝³ x✝¹)) - 2 * (c10 x x✝⁷ * c10 x_1 x✝⁵ * (c10 x_1 x✝³ * c10 x x✝¹ * eri x✝⁷ x✝⁵ x✝³ x✝¹))) = (4 * dm x✝⁷ x✝⁵ * dm x✝³ x✝¹ - 2 * dm x✝⁷ x✝¹ * dm x✝³ x✝⁵) * et (max x✝⁷ x✝⁵) (min x✝⁷ x✝⁵) (max x✝³ x✝¹) (min x✝³ x✝¹)
  conv_rhs => rw [ete,mul_assoc,mul_assoc]; simp only [dm,sum_mul_sum]
  --> ⊢ … = (4 * ∑ i ∈ range 10, ∑ j ∈ range 10, c10 i x✝⁷ * c10 i x✝⁵ * (c10 j x✝³ * c10 j x✝¹) - 2 * ∑ i ∈ range 10, ∑ j ∈ range 10, c10 i x✝⁷ * c10 i x✝¹ * (c10 j x✝³ * c10 j x✝⁵)) * eri x✝⁷ x✝⁵ x✝³ x✝¹
  simp only [mul_sum,← sum_sub_distrib,sum_mul]
  --> ⊢ … = ∑ x ∈ range 10, ∑ i ∈ range 10, (4 * (c10 x x✝⁷ * c10 x x✝⁵ * (c10 i x✝³ * c10 i x✝¹)) - 2 * (c10 x x✝⁷ * c10 x x✝¹ * (c10 i x✝³ * c10 i x✝⁵))) * eri x✝⁷ x✝⁵ x✝³ x✝¹
  exact rsc fun _ _ => rsc fun _ _ => by ring
lemma prs (f : Fin 20 → Fin 20 → ℝ) (h : ∀ i j,f i j=f j i) : ∑ i,∑ j ∈ univ.erase i,f i j=2*∑ i,∑ j ∈ Iio i,f i j := by
  have a : ∑ i,∑ j ∈ Ioi i,f i j=∑ i,∑ j ∈ Iio i,f i j := by rw [sum_comm' (t':=univ) (s':=Iio) (by simp)]; /-> ⊢ ∑ y, ∑ x < y, f x y = ∑ i, ∑ j < i, f i j -/ simp only [h]
  have b (i : Fin 20) : univ.erase i=Ioi i ∪ Iio i := by ext j; simp only [mem_erase,mem_univ,mem_union,mem_Ioi,mem_Iio,and_true]; /-> j : Fin 20  ⊢ j ≠ i ↔ i < j ∨ j < i -/ omega
  simp only [b,sum_union (disjoint_Ioi_Iio _),sum_add_distrib,a,two_mul]
lemma PR (F : Facts) : HI volume (fun x => 2*∑ i,∑ j ∈ Iio i,gu ‖x i-x j‖*Ps x^2) (NN spn*er) := by
  let m (a b : Fin 20) := E4 (a.val%10) (a.val%10) (b.val%10) (b.val%10)-if spn a=spn b then E4 (a.val%10) (b.val%10) (b.val%10) (a.val%10) else 0
  have I (i j) (n : i≠j) : HI volume (fun x => gu ‖x i-x j‖*Ps x^2) (SS spn fun σ => sn spn σ*m (σ i) (σ j)) := by
    refine (SSI spn fun σ => SSI spn fun τ => two F n σ τ).c (fun x => by simp only [Ps,SS2,SSm,prod_mul_distrib]) ?_
    --> ⊢ (SS spn fun σ => SS spn fun τ => E4 (↑(σ i) % 10) (↑(τ i) % 10) (↑(σ j) % 10) (↑(τ j) % 10) * ∏ k, if k = i ∨ k = j then 1 else ∫ (x : Space), ph (σ k) x * ph (τ k) x) = SS spn fun σ => sn spn σ * m (σ i) (σ j)
    refine (S2e spn (g:=fun σ τ => E4 ((σ i).val%10) ((τ i).val%10) ((σ j).val%10) ((τ j).val%10)*∏ k,(if k=i ∨ k=j then 1 else if σ k=τ k then (1:ℝ) else 0)) fun σ τ e => by simp only [fun k => (phI F (e k)).e]).trans ?_
    --> ⊢ (SS spn fun σ => SS spn fun τ => … * ∏ k, if k = i ∨ k = j then 1 else if σ k = τ k then 1 else 0) = …
    exact SSe _ fun σ => sb2 spn σ n fun a b => E4 ((σ i).val%10) (a.val%10) ((σ j).val%10) (b.val%10)
  refine (HI.us fun i => HI.sum (univ.erase i) fun j l => I i j (ne_of_mem_erase l).symm).c (fun x => prs _ fun i j => by rw [norm_sub_rev]) ?_
  --> ⊢ (∑ i, ∑ i_1 ∈ univ.erase i, SS spn fun σ => sn spn σ * m (σ i) (σ i_1)) = NN spn * er
  simp only [SSs]; rw [← SSc]; refine SSe _ fun σ => .inl ?_
  --> σ : Equiv.Perm (Fin 20)  ⊢ ∑ d, ∑ d_1 ∈ univ.erase d, sn spn σ * m (σ d) (σ d_1) = sn spn σ * er
  simp only [← mul_sum]; rw [← tr2]; refine congrArg _ (Fintype.sum_equiv σ _ _ fun i => ?_)
  --> i : Fin 20
  --> ⊢ ∑ i_1 ∈ univ.erase i, m (σ i) (σ i_1) = ∑ b, (E4 (↑(σ i) % 10) (↑(σ i) % 10) (↑b % 10) (↑b % 10) - if spn (σ i) = spn b then E4 (↑(σ i) % 10) (↑b % 10) (↑b % 10) (↑(σ i) % 10) else 0)
  rw [sum_erase _ (by simp [m])]; /-> ⊢ ∑ x, m (σ i) (σ x) = … -/ exact Equiv.sum_comp σ (m (σ i))
lemma cut {ψ V : Cf → ℝ} (h : ContDiff ℝ (⊤:ℕ∞) ψ) (p : Pauli 10 ψ) {n k v t : ℝ} (N : HI volume (fun x => ψ x^2) n) (K : HI volume (fun x => ∑ i,KK ψ i x) k) (W : HI volume (fun x => V x*ψ x^2) v) (np : 0<n) {B} (l : (t*k+v)/n<B) :
    ∃ φ,Mo.IsState φ ∧ t*(∫ x,∑ i,KK φ i x)+(∫ x,V x*φ x^2)<B := by
  let b : ContDiffBump (0:Space) := ⟨1,2,one_pos,one_lt_two⟩
  obtain ⟨c,cs,ck,c0,cp⟩ : ∃ c : Cf → ℝ,ContDiff ℝ (⊤:ℕ∞) c ∧ HasCompactSupport c ∧ c 0=1 ∧ ∀ x (σ : Equiv.Perm (Fin 20)),c (x∘σ)=c x := by
    refine ⟨fun x => ∏ i,b (x i),contDiff_prod fun i _ => b.contDiff.comp (by fun_prop),.intro (isCompact_univ_pi fun _ => b.hasCompactSupport) fun x m => ?_,prod_eq_one fun i _ => b.one_of_mem_closedBall (by simp [b]),fun x σ => Equiv.prod_comp σ fun i => b (x i)⟩
    --> x : Cf;  m : x ∉ Set.univ.pi fun x => tsupport ↑b  ⊢ ∏ i, ↑b (x i) = 0
    obtain ⟨i,m⟩ := not_forall.1 (mt Set.mem_univ_pi.2 m)
    --> i : Fin 20;  m : x i ∉ tsupport ↑b
    exact prod_eq_zero (mem_univ i) (image_eq_zero_of_notMem_tsupport m)
  let f (e:ℝ) x := c (e•x)*ψ x
  have fs (e) : ContDiff ℝ (⊤:ℕ∞) (f e) := by fun_prop
  have D (e i d x) : DD (f e) i d x=c (e•x)*DD ψ i d x+e*DD c i d (e•x)*ψ x := by
    have : HasFDerivAt (f e) _ x := ((cs.differentiable (by simp) (e•x)).hasFDerivAt.comp x ((hasFDerivAt_id x).const_smul e)).mul (h.differentiable (by simp) x).hasFDerivAt
    --> this : HasFDerivAt (f e) ((c ∘ HSMul.hSMul e) x • fderiv ℝ ψ x + ψ x • fderiv ℝ c (e • x) ∘SL (e • ContinuousLinearMap.id ℝ Cf)) x
    simp [DD,this.fderiv]; /-> ⊢ ψ x * (e * (fderiv ℝ c (e • x)) (Pi.single i (ed d))) = e * (fderiv ℝ c (e • x)) (Pi.single i (ed d)) * ψ x -/ ring
  have cc := cs.continuous
  --> cc : Continuous c
  have pc := h.continuous
  --> pc : Continuous ψ
  have dc := DDc (cs.of_le (by simp))
  --> dc : ∀ (i : Fin 20) (d : Fin 3), Continuous (DD c i d)
  have dp := DDc (h.of_le (by simp))
  --> dp : ∀ (i : Fin 20) (d : Fin 3), Continuous (DD ψ i d)
  obtain ⟨C,hC⟩ := ck.exists_bound_of_continuous cc
  --> C : ℝ;  hC : ∀ (x : Cf), ‖c x‖ ≤ C
  choose M hM using fun i d => HasCompactSupport.exists_bound_of_continuous (f:=DD c i d) (ck.fderiv_apply ℝ _) (dc i d)
  --> M : Fin 20 → Fin 3 → ℝ;  hM : ∀ (i : Fin 20) (d : Fin 3) (x : Cf), ‖DD c i d x‖ ≤ M i d
  have sb {a b : ℝ} (h : ‖a‖≤ b) : a^2≤ b^2 := sq_le_sq' (abs_le.1 h).1 (abs_le.1 h).2
  have T {V : Cf → ℝ} (I : Integrable fun x => V x*ψ x^2) : Continuous fun e => ∫ x,V x*f e x^2 := by
    simp only [f,mul_pow,mul_left_comm (V _)]
    --> ⊢ Continuous fun e => ∫ (x : Cf), c (e • x) ^ 2 * (V x * ψ x ^ 2)
    exact continuous_of_dominated (fun e => (Continuous.aestronglyMeasurable (by fun_prop)).mul I.1) (fun e => .of_forall fun x => by rw [norm_mul,norm_pow]; gcongr; exact hC _) (I.norm.const_mul (C^2)) (.of_forall fun x => by fun_prop)
  have TK : ContinuousAt (fun e => ∫ x,∑ i,KK (f e) i x) 0 := by
    simp only [KK,D]
    --> ⊢ ContinuousAt (fun e => ∫ (x : Cf), ∑ i, ∑ x_1, (c (e • x) * DD ψ i x_1 x + e * DD c i x_1 (e • x) * ψ x) ^ 2) 0
    refine continuousAt_of_dominated (.of_forall fun e => Continuous.aestronglyMeasurable (by fun_prop)) ?_ ((K.mul (2*C^2)).add (N.mul (∑ i,∑ d,2*M i d^2))).i (.of_forall fun x => Continuous.continuousAt (by fun_prop))
    --> ⊢ ∀ᶠ (x : ℝ) in nhds 0, ∀ᵐ (a : Cf), ‖∑ i, ∑ x_1, (c (x • a) * DD ψ i x_1 a + x * DD c i x_1 (x • a) * ψ a) ^ 2‖ ≤ 2 * C ^ 2 * ∑ i, KK ψ i a + (∑ i, ∑ d, 2 * M i d ^ 2) * ψ a ^ 2
    filter_upwards [Metric.closedBall_mem_nhds (0:ℝ) one_pos] with e he
    --> e : ℝ;  he : e ∈ Metric.closedBall 0 1
    --> ⊢ ∀ᵐ (a : Cf), ‖∑ i, ∑ x, (c (e • a) * DD ψ i x a + e * DD c i x (e • a) * ψ a) ^ 2‖ ≤ …
    refine .of_forall fun x => ?_
    --> x : Cf
    --> ⊢ ‖∑ i, ∑ x_1, (c (e • x) * DD ψ i x_1 x + e * DD c i x_1 (e • x) * ψ x) ^ 2‖ ≤ 2 * C ^ 2 * ∑ i, KK ψ i x + (∑ i, ∑ d, 2 * M i d ^ 2) * ψ x ^ 2
    rw [Real.norm_of_nonneg (by positivity)]; simp only [KK,mul_sum,sum_mul,← sum_add_distrib]
    --> ⊢ … ≤ ∑ x_1, ∑ x_2, (2 * C ^ 2 * DD ψ x_1 x_2 x ^ 2 + 2 * M x_1 x_2 ^ 2 * ψ x ^ 2)
    refine sum_le_sum fun i _ => sum_le_sum fun d _ => ?_
    --> i : Fin 20;  x✝¹ : i ∈ univ;  d : Fin 3;  x✝ : d ∈ univ
    --> ⊢ (c (e • x) * DD ψ i d x + e * DD c i d (e • x) * ψ x) ^ 2 ≤ 2 * C ^ 2 * DD ψ i d x ^ 2 + 2 * M i d ^ 2 * ψ x ^ 2
    have u := mul_le_mul_of_nonneg_right (sb (hC (e•x))) (sq_nonneg (DD ψ i d x))
    --> u : c (e • x) ^ 2 * DD ψ i d x ^ 2 ≤ C ^ 2 * DD ψ i d x ^ 2
    have v := mul_le_mul_of_nonneg_right (sb (norm_mul_le_of_le (mem_closedBall_zero_iff.1 he) (hM i d (e•x)))) (sq_nonneg (ψ x))
    --> W : HI volume (fun x => V x * ψ x ^ 2) v✝;  l : (t * k + v✝) / n < B
    --> v : (e * DD c i d (e • x)) ^ 2 * ψ x ^ 2 ≤ (1 * M i d) ^ 2 * ψ x ^ 2
    linarith [sq_nonneg (c (e•x)*DD ψ i d x-e*DD c i d (e•x)*ψ x)]
  have TN := T (N.mul 1).i
  --> TN : Continuous fun e => ∫ (x : Cf), 1 * f e x ^ 2
  simp only [one_mul] at TN
  --> TN : Continuous fun e => ∫ (x : Cf), f e x ^ 2
  have f0 : f 0=ψ := by ext x; /-> x : Cf  ⊢ f 0 x = ψ x -/ simp [f,c0]
  have n0 : 0<∫ x,f 0 x^2 := by rwa [f0,N.e]
  have e1 := (((TK.const_mul t).add (T W.i).continuousAt).div TN.continuousAt n0.ne').eventually (gt_mem_nhds (a:=B) (by simpa only [Pi.div_apply,Pi.add_apply,f0,N.e,K.e,W.e] using l))
  --> e1 : ∀ᶠ (x : ℝ) in nhds 0, (((fun x => t * ∫ (x_1 : Cf), ∑ i, KK (f x) i x_1) + fun e => ∫ (x : Cf), V x * f e x ^ 2) / fun e => ∫ (x : Cf), f e x ^ 2) x < B
  obtain ⟨e,ep,u,w⟩ := (e1.and (TN.continuousAt.eventually (lt_mem_nhds n0))).exists_gt
  --> e : ℝ;  ep : 0 < e
  --> u : (((fun x => t * ∫ (x_1 : Cf), ∑ i, KK (f x) i x_1) + fun e => ∫ (x : Cf), V x * f e x ^ 2) / fun e => ∫ (x : Cf), f e x ^ 2) e < B
  --> w : 0 < ∫ (x : Cf), f e x ^ 2
  let a := (√(∫ x,f e x^2))⁻¹
  have a2 : a^2=(∫ x,f e x^2)⁻¹ := by rw [inv_pow,Real.sq_sqrt w.le]
  refine ⟨fun x => a*f e x,⟨by fun_prop,(ck.comp_smul ep.ne').mul_right.mul_left,fun i j n s x => ?_,?_⟩,?_⟩
  --> N : HI volume (fun x => ψ x ^ 2) n✝;  np : 0 < n✝;  l : (t * k + v) / n✝ < B;  i j : Fin 20
  --> n : i ≠ j;  s : ↑i < 10 ↔ ↑j < 10;  x : Fin 20 → Space
  --> ⊢ (fun x => a * f e x) (x ∘ ⇑(Equiv.swap i j)) = -(fun x => a * f e x) x
  · have : c (e•(x∘Equiv.swap i j))=c (e•x) := cp (e•x) _
    simp only [f,this,p i j n s x]; /-> ⊢ a * (c (e • x) * -ψ x) = -(a * (c (e • x) * ψ x)) -/ ring
  --> ⊢ ∫ (x : Fin 20 → Space), (fun x => a * f e x) x ^ 2 = 1
  · simp only [mul_pow a,integral_const_mul,a2]; /-> ⊢ (∫ (x : Cf), f e x ^ 2)⁻¹ * ∫ (a : Fin 20 → Space), f e a ^ 2 = 1 -/ exact inv_mul_cancel₀ w.ne'
  --> ⊢ (t * ∫ (x : Cf), ∑ i, KK (fun x => a * f e x) i x) + ∫ (x : Cf), V x * (fun x => a * f e x) x ^ 2 < B
  · have this (i d x) : DD (fun x => a*f e x) i d x=a*DD (f e) i d x := by rw [DD,fderiv_const_mul ((fs e).differentiable (by simp) x)]; /-> ⊢ (a • fderiv ℝ (f e) x) (Pi.single i (ed d)) = a * DD (f e) i d x -/ rfl
    simp only [KK,this,mul_pow a,← mul_sum,mul_left_comm (V _) (a^2),integral_const_mul,Pi.div_apply,Pi.add_apply] at u ⊢
    --> u : ((t * ∫ (x : Cf), ∑ i, ∑ d, DD (f e) i d x ^ 2) + ∫ (x : Cf), V x * f e x ^ 2) / ∫ (x : Cf), f e x ^ 2 < B
    --> ⊢ t * (a ^ 2 * ∫ (a : Cf), ∑ i, ∑ i_1, DD (f e) i i_1 a ^ 2) + a ^ 2 * ∫ (a : Cf), V a * f e a ^ 2 < B
    rw [a2]; /-> ⊢ t * ((∫ (x : Cf), f e x ^ 2)⁻¹ * …) + (∫ (x : Cf), f e x ^ 2)⁻¹ * ∫ (a : Cf), V a * f e a ^ 2 < B -/ linear_combination u
lemma upper (F : Facts) {B} (h : (0.5+76*ha)*(2*ek)-2*ea+er/2+190*hb+en<B) : ∃ φ,Mo.IsState φ ∧ Mo.energy φ<B := by
  have p : Pauli 10 Ps := fun i j n e x => SSa spn ph x n (by unfold spn; /-> i j : Fin 20;  n : i ≠ j;  e : ↑i < 10 ↔ ↑j < 10;  x : Fin 20 → Space  ⊢ ↑i / 10 = ↑j / 10 -/ omega)
  have W := (((PR F).mul (1/2)).sub (PA F)).c (g:=fun x => VV gu gl x*Ps x^2) (fun x => by simp only [VV,va,← sum_mul,sum_sub_distrib]; ring) rfl
  --> W : HI volume (fun x => VV gu gl x * Ps x ^ 2) (1 / 2 * (NN spn * er) - NN spn * (2 * ea))
  obtain ⟨φ,s,l⟩ := cut (t:=0.5+76*ha) (B:=B-190*hb-en) Pss p (PN F) (PK F) W (NNp _) (by rw [div_lt_iff₀ (NNp _)]; /-> ⊢ (0.5 + 76 * ha) * (NN spn * (2 * ek)) + (1 / 2 * (NN spn * er) - NN spn * (2 * ea)) < (B - 190 * hb - en) * NN spn -/ linarith [mul_lt_mul_of_pos_left h (NNp spn)])
  --> φ : (Fin 20 → Space) → ℝ;  s : Mo.IsState φ
  --> l : ((0.5 + 76 * ha) * ∫ (x : Cf), ∑ i, KK φ i x) + ∫ (x : Cf), VV gu gl x * φ x ^ 2 < B - 190 * hb - en
  rw [integral_finset_sum _ fun i _ => iK (s.1.of_le (by simp)) s.2.1 i] at l
  --> l : ((0.5 + 76 * ha) * ∑ i, ∫ (a : Cf), KK φ i a) + ∫ (x : Cf), VV gu gl x * φ x ^ 2 < B - 190 * hb - en
  exact ⟨φ,s,by linarith [(ener F s).2]⟩
open MeasureTheory Numerics Finset
noncomputable def mu : Measure ℝ := volume.restrict (Set.Ioc 0 1)
instance : IsProbabilityMeasure mu := ⟨by simp [mu]⟩
noncomputable def av (f : ℝ → ℝ) := ∫ x in (0:ℝ)..1,f x
lemma ave (f) : av f=∫ x,f x ∂mu := intervalIntegral.integral_of_le zero_le_one
lemma hav (f : ℝ → ℝ) (h : Continuous f := by fun_prop) : HI mu f (av f) := ⟨h.integrableOn_Ioc,(ave f).symm⟩
lemma hcs {α : Type*} [MeasurableSpace α] {μ : Measure α} [IsProbabilityMeasure μ] (c : ℝ) : HI μ (fun _ => c) c := ⟨integrable_const _,by simp⟩
@[fun_prop] lemma avc {X : Type*} [TopologicalSpace X] {f : X → ℝ → ℝ} (h : Continuous fun p : X×ℝ => f p.1 p.2) : Continuous fun x => av (f x) := intervalIntegral.continuous_parametric_intervalIntegral_of_continuous' h 0 1
lemma i2 {f : ℝ×ℝ → ℝ} (h : Continuous f) : Integrable f (mu.prod mu) := by
  rw [mu,Measure.restrict_congr_set Ioc_ae_eq_Icc,Measure.prod_restrict]
  --> ⊢ Integrable f ((volume.prod volume).restrict (Set.Icc 0 1 ×ˢ Set.Icc 0 1))
  exact h.continuousOn.integrableOn_compact (isCompact_Icc.prod isCompact_Icc)
noncomputable abbrev nu := mu.prod (mu.prod mu)
abbrev C3 (f : ℝ → ℝ → ℝ → ℝ) := Continuous fun p : ℝ×ℝ×ℝ => f p.1 p.2.1 p.2.2
noncomputable def A3 (f : ℝ → ℝ → ℝ → ℝ) := av fun a => av fun b => av fun c => f a b c
lemma h3 (f : ℝ → ℝ → ℝ → ℝ) (h : C3 f) : HI nu (fun p => f p.1 p.2.1 p.2.2) (A3 f) := by
  have I : Integrable (fun p => f p.1 p.2.1 p.2.2) nu := by
    rw [nu,mu,Measure.restrict_congr_set Ioc_ae_eq_Icc,Measure.prod_restrict,Measure.prod_restrict]
    --> ⊢ Integrable (fun p => f p.1 p.2.1 p.2.2) ((volume.prod (volume.prod volume)).restrict (Set.Icc 0 1 ×ˢ Set.Icc 0 1 ×ˢ Set.Icc 0 1))
    exact h.continuousOn.integrableOn_compact (isCompact_Icc.prod (isCompact_Icc.prod isCompact_Icc))
  refine ⟨I,?_⟩
  --> ⊢ ∫ (x : ℝ × ℝ × ℝ), f x.1 x.2.1 x.2.2 ∂nu = A3 f
  simp only [A3,ave]; rw [integral_prod _ I]; congr 1; ext a
  --> a : ℝ
  --> ⊢ ∫ (y : ℝ × ℝ), f (a, y).1 (a, y).2.1 (a, y).2.2 ∂mu.prod mu = ∫ (b : ℝ), ∫ (c : ℝ), f a b c ∂mu ∂mu
  exact integral_prod _ (i2 (h.comp (Continuous.prodMk_right a)))
lemma avs (f : ℝ → ℝ → ℝ) (h : Continuous fun p : ℝ×ℝ => f p.1 p.2) : av (fun a => av fun b => f a b)=av fun b => av fun a => f a b := by
  simp only [ave]; /-> ⊢ ∫ (a : ℝ), ∫ (b : ℝ), f a b ∂mu ∂mu = ∫ (b : ℝ), ∫ (a : ℝ), f a b ∂mu ∂mu -/ exact integral_integral_swap (i2 h)
lemma jen (f) (h : Continuous f) : av f^2≤ av fun x => f x^2 := by
  have := (((hav f).mul (2*av f)).sub (hcs (av f^2))).le (hav fun x => f x^2) fun x => by nlinarith [sq_nonneg (f x-av f)]
  linarith
lemma avm {f g} (e : ∀ x,f x≤ g x) (h : Continuous f := by fun_prop) (k : Continuous g := by fun_prop) : av f≤ av g := (hav f).le (hav g) e
lemma ftc {f g : ℝ → ℝ} (h : ∀ x,HasDerivAt f (g x) x) (k : Continuous g) : HI mu g (f 1-f 0) := (hav g).c (fun _ => rfl) (intervalIntegral.integral_eq_sub_of_hasDerivAt (fun x _ => h x) (k.intervalIntegrable _ _))
lemma fa1 {f g : ℝ → ℝ} (h : ∀ x,HasDerivAt f (g x) x) (k : Continuous g) : (f 1-f 0)^2+3*(f 1+f 0-2*av f)^2≤ av fun x => g x^2 := by
  have c : Continuous f := continuous_iff_continuousAt.2 fun x => (h x).continuousAt
  have this (a b : ℝ) : 2*((a+b)*f 1-a*f 0-b*av f)-(a^2+a*b+b^2/3)≤ av fun x => g x^2 := by
    have u := ftc (fun x => (((hasDerivAt_id' x).const_mul b).const_add a).fun_mul (h x)) (by fun_prop)
    --> u : HI mu (fun x => b * 1 * f x + (a + b * x) * g x) ((a + b * 1) * f 1 - (a + b * 0) * f 0)
    have v (n:ℕ) : HI mu (fun x => x^n) (1/(n+1)) := (hav (fun x => x^n)).c (fun _ => rfl) (by simp [av])
    have := (((u.sub ((hav f).mul b)).mul 2).sub (((hcs (a^2)).add ((v 1).mul (2*a*b))).add ((v 2).mul (b^2)))).le (hav fun x => g x^2) fun x => by linarith [sq_nonneg (g x-a-b*x)]
    --> this : 2 * ((a + b * 1) * f 1 - (a + b * 0) * f 0 - b * av f) - (a ^ 2 + 2 * a * b * (1 / (↑1 + 1)) + b ^ 2 * (1 / (↑2 + 1))) ≤ av fun x => g x ^ 2
    norm_num at this; /-> this : 2 * ((a + b) * f 1 - a * f 0 - b * av f) ≤ (av fun x => g x ^ 2) + (a ^ 2 + 2 * a * b * (1 / 2) + b ^ 2 * (1 / 3)) -/ linarith
  linarith [this (f 1-f 0-3*(f 1+f 0-2*av f)) (6*(f 1+f 0-2*av f))]
lemma po1 {f g : ℝ → ℝ} (h : ∀ x,HasDerivAt f (g x) x) (k : Continuous g) : av (fun x => f x^2)≤ av f^2+(1/9.8596)*av fun x => g x^2 := by
  have c : Continuous f := continuous_iff_continuousAt.2 fun x => (h x).continuousAt
  let u x := (∫ t in (0:ℝ)..x,f t)-av f*x
  have du (x) : HasDerivAt u (f x-av f) x := ((c.integral_hasStrictDerivAt 0 x).hasDerivAt.sub ((hasDerivAt_id' x).const_mul (av f))).congr_deriv (by simp)
  let w (x:ℝ) := Real.tan (3.14*(x-0.5))
  have dw (x) (m : x ∈ Set.Icc (0:ℝ) 1) : HasDerivAt w (3.14*(1+w x^2)) x := by
    have p : Real.cos (3.14*(x-0.5))≠0 := (Real.cos_pos_of_mem_Ioo ⟨by linarith [m.1,Real.pi_gt_d2],by linarith [m.2,Real.pi_gt_d2]⟩).ne'
    refine ((Real.hasDerivAt_tan p).comp x (((hasDerivAt_id' x).sub_const 0.5).const_mul 3.14)).congr_deriv ?_
    --> ⊢ 1 / Real.cos (3.14 * (x - 0.5)) ^ 2 * (3.14 * 1) = 3.14 * (1 + w x ^ 2)
    rw [← Real.inv_one_add_tan_sq p]; /-> ⊢ 1 / (1 + Real.tan (3.14 * (x - 0.5)) ^ 2)⁻¹ * (3.14 * 1) = 3.14 * (1 + w x ^ 2) -/ simp [w,mul_comm]
  have D (x m) := (((du x).fun_mul ((h x).sub_const (av f))).const_mul 2).fun_add (((dw x m).fun_mul ((du x).fun_mul (du x))).const_mul 3.14)
  --> D : ∀ x ∈ Set.Icc 0 1, HasDerivAt (fun i => 2 * (u i * (f i - av f)) + 3.14 * (w i * (u i * u i))) (2 * ((f x - av f) * (f x - av f) + u x * g x) + 3.14 * (3.14 * (1 + w x ^ 2) * (u x * u x) + w x * ((f x - av f) * u x + u x * (f x - av f)))) x
  have L := intervalIntegral.integral_le_sub_of_hasDeriv_right_of_le (φ:=fun x => f x^2-2*av f*f x+av f^2-(1/9.8596)*g x^2) zero_le_one (fun x m => (D x m).continuousAt.continuousWithinAt) (fun x m => (D x (Set.Ioo_subset_Icc_self m)).hasDerivWithinAt) (Continuous.integrableOn_Icc (by fun_prop)) (fun x _ => by
    --> x : ℝ;  x✝ : x ∈ Set.Ioo 0 1
    --> ⊢ f x ^ 2 - 2 * av f * f x + av f ^ 2 - 1 / 9.8596 * g x ^ 2 ≤ 2 * ((f x - av f) * (f x - av f) + u x * g x) + 3.14 * (3.14 * (1 + w x ^ 2) * (u x * u x) + w x * ((f x - av f) * u x + u x * (f x - av f)))
    linarith [sq_nonneg (g x+9.8596*u x),sq_nonneg (f x-av f+3.14*w x*u x)])
  --> L : ∫ (y : ℝ) in 0..1, f y ^ 2 - 2 * av f * f y + av f ^ 2 - 1 / 9.8596 * g y ^ 2 ≤ 2 * (u 1 * (f 1 - av f)) + 3.14 * (w 1 * (u 1 * u 1)) - (2 * (u 0 * (f 0 - av f)) + 3.14 * (w 0 * (u 0 * u 0)))
  have u0 : u 0=0 := by simp [u]
  have u1 : u 1=0 := by simp [u,av]
  change av _≤_ at L
  --> L : (av fun x => f x ^ 2 - 2 * av f * f x + av f ^ 2 - 1 / 9.8596 * g x ^ 2) ≤ …
  rw [ave,((((hav fun x => f x^2).sub ((hav f).mul (2*av f))).add (hcs (av f^2))).sub ((hav fun x => g x^2).mul (1/9.8596))).e,u0,u1] at L
  --> L : ((av fun x => f x ^ 2) - 2 * av f * av f + av f ^ 2 - 1 / 9.8596 * av fun x => g x ^ 2) ≤ 2 * (0 * (f 1 - av f)) + 3.14 * (w 1 * (0 * 0)) - (2 * (0 * (f 0 - av f)) + 3.14 * (w 0 * (0 * 0)))
  linarith
lemma avd {f g : ℝ → ℝ → ℝ} (h : ∀ y x,HasDerivAt (fun x => f x y) (g x y) x) (c : Continuous fun p : ℝ×ℝ => f p.1 p.2) (k : Continuous fun p : ℝ×ℝ => g p.1 p.2) (x) : HasDerivAt (fun x => av (f x)) (av (g x)) x := …  -- left out, as it's proved elsewhere
lemma avl {f g h : ℝ → ℝ} {c : ℝ} (e : ∀ x,f x≤ g x+c*h x) (a : Continuous f) (b : Continuous g) (d : Continuous h) : av f≤ av g+c*av h := (hav f).le ((hav g).add ((hav h).mul c)) e
lemma jen2 (f : ℝ×ℝ×ℝ → ℝ) (h : Continuous f) : av (fun a => (av fun b => av fun c => f (a,b,c))^2)≤A3 fun a b c => f (a,b,c)^2 :=
  avm fun a => (jen _ (by fun_prop)).trans (avm fun b => jen _ (by fun_prop))
lemma po3 (f x y z : ℝ×ℝ×ℝ → ℝ) (cf : Continuous f) (cx : Continuous x) (cy : Continuous y) (cz : Continuous z)
    (hx : ∀ b c a,HasDerivAt (fun a => f (a,b,c)) (x (a,b,c)) a) (hy : ∀ a c b,HasDerivAt (fun b => f (a,b,c)) (y (a,b,c)) b) (hz : ∀ a b c,HasDerivAt (fun c => f (a,b,c)) (z (a,b,c)) c) :
    let u := A3 fun a b c => f (a,b,c)
    let K := A3 (fun a b c => x (a,b,c)^2)+A3 (fun a b c => y (a,b,c)^2)+A3 (fun a b c => z (a,b,c)^2)
    let q (g : ℝ → ℝ) := (g 1-g 0)^2+3*(g 1+g 0-2*u)^2
    A3 (fun a b c => f (a,b,c)^2)≤ u^2+(1/9.8596)*K ∧
    q (fun a => av fun b => av fun c => f (a,b,c))+q (fun b => av fun a => av fun c => f (a,b,c))+q (fun c => av fun a => av fun b => f (a,b,c))≤K := by
  have X := avd (fun b => avd (hx b) (by fun_prop) (by fun_prop)) (by fun_prop) (by fun_prop)
  --> X : ∀ (x_1 : ℝ), HasDerivAt (fun x => av fun b => av fun y => f (x, b, y)) (av fun b => av fun y => x (x_1, b, y)) x_1
  have Y0 (a) := avd (hy a) (by fun_prop) (by fun_prop)
  --> Y0 : ∀ (a x : ℝ), HasDerivAt (fun x => av fun y => f (a, x, y)) (av fun y_1 => y (a, x, y_1)) x
  have Y := avd Y0 (by fun_prop) (by fun_prop)
  --> Y : ∀ (x : ℝ), HasDerivAt (fun x => av fun y => av fun y_1 => f (y, x, y_1)) (av fun y_1 => av fun y_2 => y (y_1, x, y_2)) x
  have Z := avd (fun a => avd (hz a) (by fun_prop) (by fun_prop)) (by fun_prop) (by fun_prop)
  --> Z : ∀ (x : ℝ), HasDerivAt (fun x => av fun a => av fun y => f (a, y, x)) (av fun a => av fun y => z (a, y, x)) x
  have jx := jen2 x cx
  --> jx : (av fun a => (av fun b => av fun c => x (a, b, c)) ^ 2) ≤ A3 fun a b c => x (a, b, c) ^ 2
  dsimp only
  constructor
  --> ⊢ (A3 fun a b c => f (a, b, c) ^ 2) ≤ (A3 fun a b c => f (a, b, c)) ^ 2 + 1 / 9.8596 * (… + A3 fun a b c => z (a, b, c) ^ 2)
  · have a := po1 X (by fun_prop)
    --> a : (av fun x => (av fun b => av fun y => f (x, b, y)) ^ 2) ≤ (av fun x => av fun b => av fun y => f (x, b, y)) ^ 2 + 1 / 9.8596 * av fun x_1 => (av fun b => av fun y => x (x_1, b, y)) ^ 2
    have b := avl (fun a => po1 (Y0 a) (by fun_prop)) (by fun_prop) (by fun_prop) (by fun_prop)
    --> b : (av fun a => av fun x => (av fun y => f (a, x, y)) ^ 2) ≤ (av fun a => (av fun x => av fun y => f (a, x, y)) ^ 2) + 1 / 9.8596 * av fun a => av fun x => (av fun y_1 => y (a, x, y_1)) ^ 2
    have c := avl (fun a => avl (fun b => po1 (hz a b) (by fun_prop)) (by fun_prop) (by fun_prop) (by fun_prop)) (by fun_prop) (by fun_prop) (by fun_prop)
    --> c : (av fun a => av fun b => av fun x => f (a, b, x) ^ 2) ≤ (av fun a => av fun b => (av fun c => f (a, b, c)) ^ 2) + 1 / 9.8596 * av fun a => av fun b => av fun x => z (a, b, x) ^ 2
    have d := avm fun a => avm fun b => jen (fun c => y (a,b,c)) (by fun_prop)
    --> d : (av fun a => av fun b => (av fun c => y (a, b, c)) ^ 2) ≤ av fun a => av fun b => av fun x => y (a, b, x) ^ 2
    simp only [A3] at jx ⊢; /-> jx : (av fun a => (av fun b => av fun c => x (a, b, c)) ^ 2) ≤ av fun a => av fun b => av fun c => x (a, b, c) ^ 2  ⊢ (av fun a => av fun b => av fun c => f (a, b, c) ^ 2) ≤ (av fun a => av fun b => av fun c => f (a, b, c)) ^ 2 + 1 / 9.8596 * (((av fun a => av fun b => av fun c => x (a, b, c) ^ 2) + av fun a => av fun b => av fun c => y (a, b, c) ^ 2) + av fun a => av fun b => av fun c => z (a, b, c) ^ 2) -/ linarith
  · have s (g : ℝ×ℝ×ℝ → ℝ) (h : Continuous g) : A3 (fun b a c => g (a,b,c))=A3 fun a b c => g (a,b,c) := avs _ (by fun_prop)
    have t (g : ℝ×ℝ×ℝ → ℝ) (h : Continuous g) : A3 (fun c a b => g (a,b,c))=A3 fun a b c => g (a,b,c) := by
      unfold A3; rw [avs _ (by fun_prop)]; congr 1; ext a; /-> a : ℝ  ⊢ (av fun a_1 => av fun c => (fun c a b => g (a, b, c)) a_1 a c) = av fun b => av fun c => (fun a b c => g (a, b, c)) a b c -/ exact avs _ (by fun_prop)
    have a := (fa1 X (by fun_prop)).trans jx
    --> a : ((av fun b => av fun y => f (1, b, y)) - av fun b => av fun y => f (0, b, y)) ^ 2 + 3 * (((av fun b => av fun y => f (1, b, y)) + av fun b => av fun y => f (0, b, y)) - 2 * av fun x => av fun b => av fun y => f (x, b, y)) ^ 2 ≤ A3 fun a b c => x (a, b, c) ^ 2
    --> ⊢ (long)
    have b := ((fa1 Y (by fun_prop)).trans (jen2 (fun p => y (p.2.1,p.1,p.2.2)) (by fun_prop))).trans_eq (s (fun p => y p^2) (by fun_prop))
    --> b : ((av fun y => av fun y_1 => f (y, 1, y_1)) - av fun y => av fun y_1 => f (y, 0, y_1)) ^ 2 + 3 * (((av fun y => av fun y_1 => f (y, 1, y_1)) + av fun y => av fun y_1 => f (y, 0, y_1)) - 2 * av fun x => av fun y => av fun y_1 => f (y, x, y_1)) ^ 2 ≤ A3 fun a b c => y (a, b, c) ^ 2
    --> ⊢ (long)
    have c := ((fa1 Z (by fun_prop)).trans (jen2 (fun p => z (p.2.1,p.2.2,p.1)) (by fun_prop))).trans_eq (t (fun p => z p^2) (by fun_prop))
    --> c : ((av fun a => av fun y => f (a, y, 1)) - av fun a => av fun y => f (a, y, 0)) ^ 2 + 3 * (((av fun a => av fun y => f (a, y, 1)) + av fun a => av fun y => f (a, y, 0)) - 2 * av fun x => av fun a => av fun y => f (a, y, x)) ^ 2 ≤ A3 fun a b c => z (a, b, c) ^ 2
    --> ⊢ (long)
    simp only [A3] at s t a b c ⊢
    --> s : ∀ (g : ℝ × ℝ × ℝ → ℝ), Continuous g → (av fun a => av fun b => av fun c => g (b, a, c)) = av fun a => av fun b => av fun c => g (a, b, c)
    --> t : ∀ (g : ℝ × ℝ × ℝ → ℝ), Continuous g → (av fun a => av fun b => av fun c => g (b, c, a)) = av fun a => av fun b => av fun c => g (a, b, c)
    --> a : … ≤ av fun a => av fun b => av fun c => x (a, b, c) ^ 2
    --> b : … ≤ av fun a => av fun b => av fun c => y (a, b, c) ^ 2
    --> c : … ≤ av fun a => av fun b => av fun c => z (a, b, c) ^ 2  ⊢ (long)
    rw [s f cf] at b; rw [t f cf] at c; /-> b : … + 3 * (… - 2 * av fun a => av fun b => av fun c => f (a, b, c)) ^ 2 ≤ …;  c : … + 3 * (… - 2 * av fun a => av fun b => av fun c => f (a, b, c)) ^ 2 ≤ …  ⊢ (long) -/ linarith
noncomputable def PP (l w : ℕ → ℝ) (p : ℝ×ℝ×ℝ) : Space := (l 0+w 0*p.1)•ed 0+(l 1+w 1*p.2.1)•ed 1+(l 2+w 2*p.2.2)•ed 2
@[fun_prop] lemma PPc (l w) : Continuous (PP l w) := by unfold PP; /-> ⊢ Continuous fun p => (l 0 + w 0 * p.1) • ed 0 + (l 1 + w 1 * p.2.1) • ed 1 + (l 2 + w 2 * p.2.2) • ed 2 -/ fun_prop
noncomputable def AV (l w : ℕ → ℝ) (f : Space → ℝ) := A3 fun a b c => f (PP l w (a,b,c))
lemma hAV (l w f) (h : Continuous f := by fun_prop) : HI nu (fun p => f (PP l w p)) (AV l w f) := h3 (fun a b c => f (PP l w (a,b,c))) (h.comp (PPc l w))
@[simp] lemma avk (c) : av (fun _ => c)=c := by simp [av]
lemma avml (c f) : av (fun x => c*f x)=c*av f := by simp [av]
lemma avmr (c f) : av (fun x => f x*c)=av f*c := by simp [av]
lemma avi (f : ℝ → ℝ) (l w) : ∫ x in l..l+w,f x=w*av fun t => f (l+w*t) := by simp [av]
lemma half (f : ℝ → ℝ) (h : Continuous f) : av f=(1/2)*∑ i ∈ range 2,av fun t => f (i/2+1/2*t) := by
  rw [mul_sum]; simp only [← avi]; norm_num [sum_range_succ]
  --> ⊢ av f = (∫ (x : ℝ) in 0..1 / 2, f x) + ∫ (x : ℝ) in 1 / 2..1, f x
  exact (intervalIntegral.integral_add_adjacent_intervals (h.intervalIntegrable _ _) (h.intervalIntegrable _ _)).symm
lemma avsum (n) (f : ℕ → ℝ → ℝ) (h : ∀ i,Continuous (f i)) : av (fun x => ∑ i ∈ range n,f i x)=∑ i ∈ range n,av (f i) := (ave _).trans (HI.rs n fun i _ => hav (f i) (h i)).e
lemma oct (f : ℝ×ℝ×ℝ → ℝ) (h : Continuous f) : A3 (fun a b c => f (a,b,c))=(∑ m ∈ range 8,A3 fun a b c => f (bt m 0/2+1/2*a,bt m 1/2+1/2*b,bt m 2/2+1/2*c))/8 := by
  have c (a b) := half (fun c => f (a,b,c)) (by fun_prop)
  --> c : ∀ (a b : ℝ), (av fun c => f (a, b, c)) = 1 / 2 * ∑ i ∈ range 2, av fun t => f (a, b, ↑i / 2 + 1 / 2 * t)
  have b (a) := half (fun b => av fun c => f (a,b,c)) (by fun_prop)
  --> b : ∀ (a : ℝ), (av fun b => av fun c => f (a, b, c)) = 1 / 2 * ∑ i ∈ range 2, av fun t => av fun c => f (a, ↑i / 2 + 1 / 2 * t, c)
  unfold A3
  --> ⊢ (av fun a => av fun b => av fun c => (fun a b c => f (a, b, c)) a b c) = (∑ m ∈ range 8, av fun a => av fun b => av fun c => (fun a b c => …) a b c) / 8
  conv_lhs => rw [half _ (by fun_prop)]; simp only [b]
  --> ⊢ (1 / 2 * ∑ x ∈ range 2, av fun t => 1 / 2 * ∑ i ∈ range 2, av fun t_1 => av fun c => f (↑x / 2 + 1 / 2 * t, ↑i / 2 + 1 / 2 * t_1, c)) = …
  conv_lhs => simp only [c,avml]
  --> ⊢ (1 / 2 * ∑ x ∈ range 2, 1 / 2 * av fun x_1 => ∑ x_2 ∈ range 2, 1 / 2 * av fun x_3 => ∑ i ∈ range 2, av fun t => f (↑x / 2 + 1 / 2 * x_1, ↑x_2 / 2 + 1 / 2 * x_3, ↑i / 2 + 1 / 2 * t)) = …
  simp (disch := intro i; fun_prop) only [avsum,avml]
  --> ⊢ (1 / 2 * ∑ x ∈ range 2, 1 / 2 * ∑ x_1 ∈ range 2, 1 / 2 * ∑ i ∈ range 2, av fun x_2 => av fun x_3 => av fun t => f (↑x / 2 + 1 / 2 * x_2, ↑x_1 / 2 + 1 / 2 * x_3, ↑i / 2 + 1 / 2 * t)) = (∑ x ∈ range 8, av fun a => av fun b => av fun c => f (↑(bt x 0) / 2 + 1 / 2 * a, ↑(bt x 1) / 2 + 1 / 2 * b, ↑(bt x 2) / 2 + 1 / 2 * c)) / 8
  norm_num [sum_range_succ,bt]; ring
def Box (l : ℕ → ℝ) (h : ℝ) : Set Space := WithLp.ofLp ⁻¹' Set.univ.pi fun d : Fin 3 => Set.Ioc (l d) (l d+h)
lemma Bm (l h) : MeasurableSet (Box l h) := (MeasurableSet.univ_pi fun _ => measurableSet_Ioc).preimage (by fun_prop)
lemma Bv (l h) : volume (Box l h)=ENNReal.ofReal h^3 := by
  rw [Box,(PiLp.volume_preserving_ofLp (Fin 3)).measure_preimage (MeasurableSet.univ_pi fun _ => measurableSet_Ioc).nullMeasurableSet,Real.volume_pi_Ioc]; /-> ⊢ ∏ i, ENNReal.ofReal (l ↑i + h - l ↑i) = ENNReal.ofReal h ^ 3 -/ simp
lemma BI (l) {h : ℝ} (p : 0≤ h) (f : Space → ℝ) (c : Continuous f) : HI volume ((Box l h).indicator f) (h^3*AV l (fun _ => h) f) := by
  let e : Space ≃ᵐ ℝ×ℝ×ℝ := (MeasurableEquiv.toLp 2 (Fin 3 → ℝ)).symm.trans ((MeasurableEquiv.piFinSuccAbove (fun _ => ℝ) 0).trans ((MeasurableEquiv.refl ℝ).prodCongr MeasurableEquiv.finTwoArrow))
  have m : MeasurePreserving e := (((MeasurePreserving.id volume).prod (volume_preserving_finTwoArrow ℝ)).comp (volume_preserving_piFinSuccAbove (fun _ : Fin 3 => ℝ) 0)).comp (EuclideanSpace.volume_preserving_symm_measurableEquiv_toLp (Fin 3))
  let g (p : ℝ×ℝ×ℝ) := f (p.1•ed 0+p.2.1•ed 1+p.2.2•ed 2)
  have gc : Continuous g := by fun_prop
  let J d := Set.Ioc (l d) (l d+h)
  have s (d) : J d ⊆ _ := Set.Ioc_subset_Icc_self
  --> s : ∀ (d : ℕ), J d ⊆ Set.Icc (l d) (l d + h)
  have M : MeasurableSet (J 0×ˢJ 1×ˢJ 2) := measurableSet_Ioc.prod (measurableSet_Ioc.prod measurableSet_Ioc)
  have I : IntegrableOn g (J 0×ˢJ 1×ˢJ 2) := (gc.continuousOn.integrableOn_compact (isCompact_Icc.prod (isCompact_Icc.prod isCompact_Icc))).mono_set (Set.prod_mono (s 0) (Set.prod_mono (s 1) (s 2)))
  have K (a) : ∫ q in J 1×ˢJ 2,g (a,q)=∫ b in J 1,∫ c in J 2,g (a,b,c) := setIntegral_prod _ (((gc.comp (Continuous.prodMk_right a)).continuousOn.integrableOn_compact (isCompact_Icc.prod isCompact_Icc)).mono_set (Set.prod_mono (s 1) (s 2)))
  refine (HI.mk (m.integrable_comp_of_integrable (I.integrable_indicator M)) (m.integral_comp' _)).c (fun x => ?_) ?_
  --> x : Space  ⊢ ((J 0 ×ˢ J 1 ×ˢ J 2).indicator g ∘ ⇑e) x = (Box l h).indicator f x
  · have a : e x=(x 0,x 1,x 2) := rfl
    have b : x 0•ed 0+x 1•ed 1+x 2•ed 2=x := by ext d; /-> d : Fin 3  ⊢ (x.ofLp 0 • ed 0 + x.ofLp 1 • ed 1 + x.ofLp 2 • ed 2).ofLp d = x.ofLp d -/ fin_cases d <;> simp [ed]
    simp [Set.indicator,a,g,b,Box,J,Fin.forall_fin_succ]
  --> ⊢ ∫ (y : ℝ × ℝ × ℝ), (J 0 ×ˢ J 1 ×ˢ J 2).indicator g y ∂volume = h ^ 3 * AV l (fun x => h) f
  · rw [integral_indicator M]; refine (setIntegral_prod g I).trans ?_
    --> ⊢ ∫ (x : ℝ) in J 0, ∫ (y : ℝ × ℝ) in J 1 ×ˢ J 2, g (x, y) = h ^ 3 * AV l (fun x => h) f
    simp only [K]
    --> ⊢ ∫ (x : ℝ) in J 0, ∫ (b : ℝ) in J 1, ∫ (c : ℝ) in J 2, g (x, b, c) = h ^ 3 * AV l (fun x => h) f
    simp only [J,← intervalIntegral.integral_of_le (le_add_of_nonneg_right p),avi,avml,AV,A3,PP,g]; /-> ⊢ h * (h * (h * av fun x => av fun x_1 => av fun t => f ((l 0 + h * x) • ed 0 + (l 1 + h * x_1) • ed 1 + (l 2 + h * t) • ed 2))) = h ^ 3 * av fun a => av fun b => av fun c => f ((l 0 + h * a) • ed 0 + (l 1 + h * b) • ed 1 + (l 2 + h * c) • ed 2) -/ ring
lemma agI {a h : ℝ} (ap : 0<a) (hp : 0<h) (p l) : av (fun t => Real.exp (-a*(l+h*t-p)^2))=ag a p l h := by
  have c : Continuous fun t : ℝ => Real.exp (-t^2) := by fun_prop
  have := avi (fun t => Real.exp (-t^2)) (√a*(l-p)) (√a*h)
  --> this : ∫ (x : ℝ) in √a * (l - p)..√a * (l - p) + √a * h, Real.exp (-x ^ 2) = √a * h * av fun t => Real.exp (-(√a * (l - p) + √a * h * t) ^ 2)
  have e (t) : -(√a*(l-p)+√a*h*t)^2= -a*(l+h*t-p)^2 := by linear_combination -(l+h*t-p)^2*Real.sq_sqrt ap.le
  simp only [e] at this
  --> this : … = √a * h * av fun t => Real.exp (-a * (l + h * t - p) ^ 2)
  rw [ag,erf,erf,← mul_sub,intervalIntegral.integral_interval_sub_left (c.intervalIntegrable _ _) (c.intervalIntegrable _ _),show √a*(l+h-p)=√a*(l-p)+√a*h by ring,this]
  --> ⊢ … = √Real.pi / 2 * (2 / √Real.pi * (√a * h * av fun t => Real.exp (-a * (l + h * t - p) ^ 2))) / (√a * h)
  field_simp
lemma AVp (l w) (f : Fin 3 → ℝ → ℝ) : AV l w (fun x => ∏ d,f d (x d))=∏ d,av fun t => f d (l d+w d*t) := by
  simp [AV,A3,Fin.prod_univ_three,PP,ed,avml,avmr]
open MeasureTheory Numerics Finset
section
variable (v : ℕ → ℝ)
noncomputable def LF (b : ℕ) (a : ℕ → ℝ) := ∑ i ∈ range (nn b),a i*v (ids b i)
noncomputable def QF (b : ℕ) (m : ℕ → ℕ → ℝ) := LF v b fun i => LF v b fun j => m i j
lemma La (b f g) : LF v b (fun i => f i+g i)=LF v b f+LF v b g := by simp only [LF,add_mul,sum_add_distrib]
lemma Ls (b f g) : LF v b (fun i => f i-g i)=LF v b f-LF v b g := by simp only [LF,sub_mul,sum_sub_distrib]
lemma Ll (b c f) : LF v b (fun i => c*f i)=c*LF v b f := by simp only [LF,mul_sum,mul_assoc]
lemma Lr (b c f) : LF v b (fun i => f i*c)=LF v b f*c := by simp only [mul_comm _ c,Ll]
lemma LS (b n) (f : ℕ → ℕ → ℝ) : LF v b (fun i => ∑ k ∈ range n,f k i)=∑ k ∈ range n,LF v b (f k) := by simp only [LF,sum_mul]; /-> ⊢ ∑ x ∈ range (nn b), ∑ i ∈ range n, f i x * v (ids b x) = ∑ k ∈ range n, ∑ i ∈ range (nn b), f k i * v (ids b i) -/ exact sum_comm
lemma Ld {b a} (h : ct b a=1) : LF v b (fun i => dl a (ids b i))=v a := by
  trans (ct b a:ℝ)*v a
  --> ⊢ (LF v b fun i => dl a (ids b i)) = ↑(ct b a) * v a
  · rw [ct,Nat.cast_sum,sum_mul]; refine rsc fun i _ => ?_
    --> i : ℕ;  x✝ : i < nn b
    --> ⊢ (fun i => dl a (ids b i)) i * v (ids b i) = ↑(if a = ids b i then 1 else 0) * v a
    by_cases e : a=ids b i <;> simp [dl,e]
  --> ⊢ ↑(ct b a) * v a = v a
  · simp [h]
lemma Qp {b m} (h : psd (nn b) m) : 0≤QF v b m := (h fun i => v (ids b i)).trans_eq (by simp only [QF,LF,sum_mul]; /-> ⊢ ∑ i ∈ range (nn b), ∑ j ∈ range (nn b), v (ids b i) * m i j * v (ids b j) = ∑ x ∈ range (nn b), ∑ i ∈ range (nn b), m x i * v (ids b i) * v (ids b x) -/ exact rsc fun _ _ => rsc fun _ _ => by ring)
noncomputable def fv (c s : ℕ) := (∑ m ∈ range 8,v (qq c s m))/8
noncomputable def CQ (c : ℕ) (u : ℕ → ℝ) := vol c*(ee c*(∑ d ∈ range 3,((u (2*d+2)-u (2*d+1))^2+3*(u (2*d+2)+u (2*d+1)-2*u 0)^2))-dd c*u 0^2)
lemma leaf (F : Facts) {l} (h : l<64) (A : ∀ k<10,v (ac l k)-v (ac (l+1) k)+∑ c ∈ range cs,uu k (l*cs+c)*vol (l*cs+c)*fv v (l*cs+c) 0=0) : QF v (21+l) (sx (21+l))≤∑ c ∈ range cs,CQ (l*cs+c) (fv v (l*cs+c)) := by
  have z {i c} (e : tch l i c=0) (s) (hs : s<7) : fc (l*cs+c) s (ids (21+l) i)=0 := by
    have : tc (l*cs+c) (ids (21+l) i)=0 := by unfold tch at e; /-> e : min 1 (tc (l * cs + c) (ids (21 + l) i)) = 0 -/ omega
    simp only [fc,dl,← Nat.cast_sum,sum_eq_zero_iff.1 this s (mem_range.2 hs)]; /-> ⊢ ↑0 / 8 = 0 -/ simp
  have y {i j c} (e : tch l i c*tch l j c=0) : cq (l*cs+c) (ids (21+l) i) (ids (21+l) j)=0 := by
    rcases mul_eq_zero.1 e with e|e <;> simp [cq,sum_range_succ,z e]
  have a (i j c) := ite_eq_right_iff.2 fun e => (@y i j c e).symm
  --> a : ∀ (i j c : ℕ), (if tch l i c * tch l j c = 0 then 0 else cq (l * cs + c) (ids (21 + l) i) (ids (21 + l) j)) = cq (l * cs + c) (ids (21 + l) i) (ids (21 + l) j)
  have b (i j) := ite_eq_right_iff.2 fun e : ∑ c ∈ range cs,tch l i c*tch l j c=0 => (sum_eq_zero fun c m => y (sum_eq_zero_iff.1 e c m)).symm
  --> b : ∀ (i j : ℕ), (if ∑ c ∈ range cs, tch l i c * tch l j c = 0 then 0 else ∑ x ∈ range cs, cq (l * cs + x) (ids (21 + l) i) (ids (21 + l) j)) = ∑ x ∈ range cs, cq (l * cs + x) (ids (21 + l) i) (ids (21 + l) j)
  have f (c) (hc : c<cs) (s) (hs : s<7) : LF v (21+l) (fun i => fc (l*cs+c) s (ids (21+l) i))=fv v (l*cs+c) s := by
    simp only [fc,fv,div_eq_mul_inv,Lr,LS]; /-> ⊢ (∑ k ∈ range 8, LF v (21 + l) fun i => dl (qq (l * cs + c) s k) (ids (21 + l) i)) * 8⁻¹ = (∑ m ∈ range 8, v (qq (l * cs + c) s m)) * 8⁻¹ -/ rw [rsc fun m hm => Ld v ((F.2.2.2.2.2.2.2.2.2.2.2.2.2.2.1 l h).1 c hc s hs m hm)]
  have r (k) (hk : k<10) : LF v (21+l) (fun i => rw0 l i k)=0 := by
    have this (i c) := ite_eq_right_iff.2 fun e : tch l i c=0 => (mul_eq_zero_of_right (uu k (l*cs+c)*vol (l*cs+c)) (z e 0 (by omega))).symm
    --> this : ∀ (i c : ℕ), (if tch l i c = 0 then 0 else uu k (l * cs + c) * vol (l * cs + c) * fc (l * cs + c) 0 (ids (21 + l) i)) = uu k (l * cs + c) * vol (l * cs + c) * fc (l * cs + c) 0 (ids (21 + l) i)
    simp only [rw0,this,La,Ls,LS,Ll,Ld v ((F.2.2.2.2.2.2.2.2.2.2.2.2.2.2.1 l h).2 k hk).1,Ld v ((F.2.2.2.2.2.2.2.2.2.2.2.2.2.2.1 l h).2 k hk).2]
    --> ⊢ (v (ac l k) - v (ac (l + 1) k) + ∑ x ∈ range cs, uu k (l * cs + x) * vol (l * cs + x) * LF v (21 + l) fun i => fc (l * cs + x) 0 (ids (21 + l) i)) = 0
    rw [← A k hk]; congr 1; /-> ⊢ (∑ x ∈ range cs, …) = ∑ c ∈ range cs, uu k (l * cs + c) * vol (l * cs + c) * fv v (l * cs + c) 0 -/ exact rsc fun c hc => by rw [f c hc 0 (by omega)]
  have P := Qp v (F.2.2.2.2.2.2.2.2.2.2.2.2.2.2.2.1 l h)
  --> P : 0 ≤ QF v (21 + l) fun i j => (if ∑ c ∈ range cs, tch l i c * tch l j c = 0 then 0 else ∑ c ∈ range cs, if tch l i c * tch l j c = 0 then 0 else cq (l * cs + c) (ids (21 + l) i) (ids (21 + l) j)) + 1000000 * ∑ k ∈ range 10, rw0 l i k * rw0 l j k - sx (21 + l) i j
  simp only [a,b,QF,La,Ls,LS,Ll,Lr] at P
  --> P : 0 ≤ ((∑ k ∈ range cs, LF v (21 + l) fun i => LF v (21 + l) fun i_1 => cq (l * cs + k) (ids (21 + l) i) (ids (21 + l) i_1)) + 1000000 * ∑ x ∈ range 10, (LF v (21 + l) fun i => rw0 l i x) * LF v (21 + l) fun i => rw0 l i x) - LF v (21 + l) fun i => LF v (21 + l) (sx (21 + l) i)
  rw [sum_eq_zero (s:=range 10) (fun k hk => by rw [r k (mem_range.1 hk),mul_zero]),mul_zero,add_zero,sub_nonneg] at P
  --> P : (LF v (21 + l) …) ≤ ∑ k ∈ range cs, LF v (21 + l) fun i => LF v (21 + l) fun i_1 => cq (l * cs + k) (ids (21 + l) i) (ids (21 + l) i_1)
  refine P.trans_eq (rsc fun c hc => ?_)
  --> c : ℕ;  hc : c < cs
  --> ⊢ (LF v (21 + l) fun i => LF v (21 + l) fun i_1 => cq (l * cs + c) (ids (21 + l) i) (ids (21 + l) i_1)) = CQ (l * cs + c) (fv v (l * cs + c))
  simp only [cq,La,Ls,LS,Ll,Lr,CQ,pow_two]
  simp [sum_range_succ,f c hc]
lemma child (F : Facts) {b k} (h : b<21) (hk : k<4) : QF v b (fun i j => sx (4*b+1+k) (ps (4*b+1+k) i) (ps (4*b+1+k) j))=QF v (4*b+1+k) (sx (4*b+1+k)) := by
  have H := F.2.2.2.2.2.2.2.2.2.2.2.2.2.2.2.2.1 b h k hk
  --> H : ∀ p < mm (4 * b + 1 + k), ct b (ids (4 * b + 1 + k) p) = 1 ∧ ∀ i < nn b, ps (4 * b + 1 + k) i = p ∧ ids (4 * b + 1 + k) p = ids b i ∨ ps (4 * b + 1 + k) i ≠ p ∧ ids (4 * b + 1 + k) p ≠ ids b i
  have M := F.2.2.2.2.2.2.2.2.2.2.2.2.2.1.1 (4*b+1+k) (by omega)
  --> M : mm (4 * b + 1 + k) ≤ nn (4 * b + 1 + k)
  generalize 4*b+1+k=c at *
  --> c : ℕ
  --> H : ∀ p < mm c, ct b (ids c p) = 1 ∧ ∀ i < nn b, ps c i = p ∧ ids c p = ids b i ∨ ps c i ≠ p ∧ ids c p ≠ ids b i
  --> M : mm c ≤ nn c  ⊢ (QF v b fun i j => sx c (ps c i) (ps c j)) = QF v c (sx c)
  have L (g : ℕ → ℝ) (z : ∀ p,¬p < mm c → g p=0) : LF v b (fun i => g (ps c i))=LF v c g := by
    trans LF v b fun i => ∑ p ∈ range (mm c),g p*dl (ids c p) (ids b i)
    --> ⊢ (LF v b fun i => g (ps c i)) = LF v b fun i => ∑ p ∈ range (mm c), g p * dl (ids c p) (ids b i)
    · refine rsc fun i l => congrArg (·*_) ?_
      --> i : ℕ;  l : i < nn b
      --> ⊢ (fun i => g (ps c i)) i = (fun i => ∑ p ∈ range (mm c), g p * dl (ids c p) (ids b i)) i
      beta_reduce
      --> ⊢ g (ps c i) = ∑ p ∈ range (mm c), g p * dl (ids c p) (ids b i)
      rw [rsc (g:=fun p => if ps c i=p then g p else 0) fun p m => by rcases (H p m).2 i l with e|e <;> simp [dl,e.1,e.2],sum_ite_eq]
      --> ⊢ g (ps c i) = if ps c i ∈ range (mm c) then g (ps c i) else 0
      split_ifs with e; rfl; /-> e : ps c i ∉ range (mm c)  ⊢ g (ps c i) = 0 -/ exact z _ (by simpa using e)
    --> ⊢ (LF v b fun i => ∑ p ∈ range (mm c), g p * dl (ids c p) (ids b i)) = LF v c g
    simp only [LS,Ll]
    --> ⊢ (∑ x ∈ range (mm c), g x * LF v b fun i => dl (ids c x) (ids b i)) = LF v c g
    rw [rsc fun p m => congrArg (g p*·) (Ld v (H p m).1)]
    --> ⊢ ∑ i ∈ range (mm c), g i * v (ids c i) = LF v c g
    exact sum_subset (range_mono M) fun p _ m => by rw [z p (by simpa using m),zero_mul]
  have this (p) := L (sx c p) fun q e => by simp [sx,e]
  --> this : ∀ (p : ℕ), (LF v b fun i => sx c p (ps c i)) = LF v c (sx c p)
  simp only [QF,this]
  --> ⊢ (LF v b fun i => LF v c (sx c (ps c i))) = LF v c fun i => LF v c fun j => sx c i j
  exact L (fun p => LF v c (sx c p)) fun p e => by simp [LF,sx,e]
lemma cert (F : Facts) (A : ∀ l≤64,∀ k<10,v (ac l k)=∑ c ∈ range (l*cs),uu k c*vol c*fv v c 0) : 0≤∑ c ∈ range nc,CQ c (fv v c)+∑ k ∈ range 10,v (ac 64 k)^2 := by
  have L := rsl fun l h => leaf v F (l:=l) h fun k m => by rw [A _ (by omega) k m,A _ (by omega) k m,Nat.succ_mul,sum_range_add]; /-> l : ℕ;  h : l < 64;  k : ℕ;  m : k < 10  ⊢ ∑ c ∈ range (l * cs), uu k c * vol c * fv v c 0 - (∑ x ∈ range (l * cs), uu k x * vol x * fv v x 0 + ∑ x ∈ range cs, uu k (l * cs + x) * vol (l * cs + x) * fv v (l * cs + x) 0) + ∑ c ∈ range cs, uu k (l * cs + c) * vol (l * cs + c) * fv v (l * cs + c) 0 = 0 -/ ring
  --> L : ∑ i ∈ range 64, QF v (21 + i) (sx (21 + i)) ≤ ∑ i ∈ range 64, ∑ c ∈ range cs, CQ (i * cs + c) (fv v (i * cs + c))
  rw [← rsm 64 cs fun c => CQ c (fv v c)] at L
  --> L : ∑ i ∈ range 64, QF v (21 + i) (sx (21 + i)) ≤ ∑ i ∈ range (64 * cs), CQ i (fv v i)
  have N (b) (h : b<21) : QF v b (sx b)≤∑ k ∈ range 4,QF v (4*b+1+k) (sx (4*b+1+k))+if b=0 then ∑ k ∈ range 10,v (ac 64 k)^2 else 0 := by
    have P := Qp v (F.2.2.2.2.2.2.2.2.2.2.2.2.2.2.2.2.2.2.1 b h)
    --> P : 0 ≤ QF v b fun i j => (∑ k ∈ range 4, sx (4 * b + 1 + k) (ps (4 * b + 1 + k) i) (ps (4 * b + 1 + k) j) + if b = 0 then ∑ k ∈ range 10, (1000000 * (dl (ac 0 k) (ids b i) * dl (ac 0 k) (ids b j)) + dl (ac 64 k) (ids b i) * dl (ac 64 k) (ids b j)) else 0) - sx b i j
    simp only [QF,La,Ls,LS,sub_nonneg] at P
    --> P : (LF v b fun i => LF v b (sx b i)) ≤ (∑ k ∈ range 4, LF v b fun i => LF v b fun i_1 => sx (4 * b + 1 + k) (ps (4 * b + 1 + k) i) (ps (4 * b + 1 + k) i_1)) + LF v b fun i => LF v b fun i_1 => if b = 0 then ∑ k ∈ range 10, (1000000 * (dl (ac 0 k) (ids b i) * dl (ac 0 k) (ids b i_1)) + dl (ac 64 k) (ids b i) * dl (ac 64 k) (ids b i_1)) else 0
    refine P.trans_eq (congrArg₂ _ (rsc fun k m => child v F h m) ?_)
    --> ⊢ (LF v b fun i => LF v b fun i_1 => if b = 0 then ∑ k ∈ range 10, (1000000 * (dl (ac 0 k) (ids b i) * dl (ac 0 k) (ids b i_1)) + dl (ac 64 k) (ids b i) * dl (ac 64 k) (ids b i_1)) else 0) = …
    split_ifs with e
    --> e : b = 0  ⊢ (LF v b fun i => LF v b fun i_1 => …) = ∑ k ∈ range 10, v (ac 64 k) ^ 2
    · simp only [e,LS,La,Ll,Lr]; refine rsc fun k m => ?_
      --> k : ℕ;  m : k < 10
      --> ⊢ (1000000 * ((LF v 0 fun i => dl (ac 0 k) (ids 0 i)) * LF v 0 fun i => dl (ac 0 k) (ids 0 i)) + (LF v 0 fun i => dl (ac 64 k) (ids 0 i)) * LF v 0 fun i => dl (ac 64 k) (ids 0 i)) = v (ac 64 k) ^ 2
      rw [Ld v (F.2.2.2.2.2.2.2.2.2.2.2.2.2.2.2.2.2.1 k m).1,Ld v (F.2.2.2.2.2.2.2.2.2.2.2.2.2.2.2.2.2.1 k m).2,A 0 (by omega) k m]; /-> ⊢ 1000000 * ((∑ c ∈ range (0 * cs), uu k c * vol c * fv v c 0) * ∑ c ∈ range (0 * cs), uu k c * vol c * fv v c 0) + v (ac 64 k) * v (ac 64 k) = v (ac 64 k) ^ 2 -/ simp [pow_two]
    --> e : ¬b = 0  ⊢ (LF v b fun i => LF v b fun i => 0) = 0
    · simp [LF]
  have Z : QF v 0 (sx 0)=0 := by simp [QF,LF,sx,F.2.2.2.2.2.2.2.2.2.2.2.2.2.1.2]
  have S := rsl N
  --> S : ∑ i ∈ range 21, QF v i (sx i) ≤ ∑ i ∈ range 21, (∑ k ∈ range 4, QF v (4 * i + 1 + k) (sx (4 * i + 1 + k)) + if i = 0 then ∑ k ∈ range 10, v (ac 64 k) ^ 2 else 0)
  generalize ∑ k ∈ range 10,v (ac 64 k)^2=w at *
  --> w : ℝ
  --> N : ∀ b < 21, QF v b (sx b) ≤ ∑ k ∈ range 4, QF v (4 * b + 1 + k) (sx (4 * b + 1 + k)) + if b = 0 then w else 0
  --> S : ∑ i ∈ range 21, QF v i (sx i) ≤ ∑ i ∈ range 21, (… + if i = 0 then w else 0)
  --> ⊢ 0 ≤ ∑ c ∈ range nc, CQ c (fv v c) + w
  norm_num [sum_range_succ] at S L
  unfold nc; /-> ⊢ 0 ≤ ∑ c ∈ range (64 * cs), CQ c (fv v c) + w -/ linarith
end
noncomputable def cL (c d : ℕ) := xp (lo c d)
noncomputable def cA (c : ℕ) := AV (cL c) fun _ => xw (sz c)
noncomputable def fA (f : Space → ℝ) (c s : ℕ) := AV (fun d => xp (fl c s d)) (fun d => xw (fw c s d)) f
lemma cert2 (F : Facts) {f} (h : Continuous f) : 0≤∑ c ∈ range nc,CQ c (fA f c)+∑ k ∈ range 10,(∑ c ∈ range nc,uu k c*vol c*cA c f)^2 := by
  let w j := AV (fun d => xp (vl d j)) (fun d => xw (vw d j)) f
  have W (c) (hc : c<nc) (s) (hs : s<7) : fv w c s=fA f c s := by
    have H := F.2.2.2.2.2.2.2.2.2.2.2.2.1 c hc s hs
    --> H : ∀ m < 8, ∀ d < 3, qq c s m < nv ∧ vl d (qq c s m) = fl c s d + spl c s * bt m d * vw d (qq c s m) ∧ (1 + spl c s) * vw d (qq c s m) = fw c s d
    have : spl c s=0 ∨ spl c s=1 := by unfold spl; /-> ⊢ (if qq c s 0 = qq c s 7 then 0 else 1) = 0 ∨ (if qq c s 0 = qq c s 7 then 0 else 1) = 1 -/ split_ifs <;> simp
    rcases this with e|e
    --> e : spl c s = 0
    · rw [fv,rsc (g:=fun _ => fA f c s) fun m l => by simp [w,fA,AV,PP,fun d k => (H m l d k).2.1,fun d k => (H m l d k).2.2.symm,e]]; /-> ⊢ (∑ i ∈ range 8, fA f c s) / 8 = fA f c s -/ simp
    --> e : spl c s = 1
    · rw [fA,AV,oct (fun p => f (PP _ _ p)) (by fun_prop)]
      --> ⊢ fv w c s = (∑ m ∈ range 8, A3 fun a b c_1 => f (PP (fun d => xp (fl c s d)) (fun d => xw (fw c s d)) (↑(bt m 0) / 2 + 1 / 2 * a, ↑(bt m 1) / 2 + 1 / 2 * b, ↑(bt m 2) / 2 + 1 / 2 * c_1))) / 8
      refine congrArg (·/8) (rsc fun m l => ?_)
      --> m : ℕ;  l : m < 8  ⊢ w (qq c s m) = …
      simp only [w,AV]; congr 1; ext a b c; congr 1; ext d
      --> hc : c✝ < nc
      --> H : ∀ m < 8, ∀ d < 3, qq c✝ s m < nv ∧ vl d (qq c✝ s m) = fl c✝ s d + spl c✝ s * bt m d * vw d (qq c✝ s m) ∧ (1 + spl c✝ s) * vw d (qq c✝ s m) = fw c✝ s d
      --> e : spl c✝ s = 1;  a b c : ℝ;  d : Fin 3
      --> ⊢ (PP (fun d => xp (vl d (qq c✝ s m))) (fun d => xw (vw d (qq c✝ s m))) (a, b, c)).ofLp d = (PP (fun d => xp (fl c✝ s d)) (fun d => xw (fw c✝ s d)) (↑(bt m 0) / 2 + 1 / 2 * a, ↑(bt m 1) / 2 + 1 / 2 * b, ↑(bt m 2) / 2 + 1 / 2 * c)).ofLp d
      fin_cases d <;> simp [PP,ed,fun d k => (H m l d k).2.1,fun d k => (H m l d k).2.2.symm,e,xp,xw] <;> ring
  let v j := if j<nv then w j else ∑ c ∈ range ((j-nv)/10*cs),uu ((j-nv)%10) c*vol c*cA c f
  have V (c) (hc : c<nc) (s) (hs : s<7) : fv v c s=fA f c s := by
    rw [← W c hc s hs]; /-> ⊢ fv v c s = fv w c s -/ exact congrArg (·/8) (rsc fun m l => if_pos (F.2.2.2.2.2.2.2.2.2.2.2.2.1 c hc s hs m l 0 (by omega)).1)
  have A (l k) (m : k<10) : v (ac l k)=∑ c ∈ range (l*cs),uu k c*vol c*cA c f := by
    simp [v,ac,Nat.mod_eq_of_lt m,show (10*l+k)/10=l by omega]
  refine (cert v F fun l hl k m => (A l k m).trans (rsc fun c hc => ?_)).trans_eq (congrArg₂ _ (rsc fun c hc => ?_) (rsc fun k m => ?_))
  --> l : ℕ;  hl : l ≤ 64;  k : ℕ;  m : k < 10;  c : ℕ;  hc : c < l * cs
  --> ⊢ uu k c * vol c * cA c f = uu k c * vol c * fv v c 0
  · rw [V c (hc.trans_le (Nat.mul_le_mul_right _ hl)) 0 (by omega)]; /-> ⊢ uu k c * vol c * cA c f = uu k c * vol c * fA f c 0 -/ rfl
  --> c : ℕ;  hc : c < nc  ⊢ CQ c (fv v c) = CQ c (fA f c)
  · simp [CQ,sum_range_succ,V c hc]
  --> k : ℕ;  m : k < 10  ⊢ v (ac 64 k) ^ 2 = (∑ c ∈ range nc, uu k c * vol c * cA c f) ^ 2
  · rw [A _ _ m,nc]
noncomputable def K1 (f : Space → ℝ) (x : Space) := ∑ d,fderiv ℝ f x (ed d)^2
lemma K1c {f} (h : ContDiff ℝ 1 f) : Continuous (K1 f) := by have := h.continuous_fderiv one_ne_zero; unfold K1; fun_prop
lemma cpo {f} (h : ContDiff ℝ 1 f) (c) : cA c (fun x => f x^2)≤ cA c f^2+1/9.8596*(xw (sz c)^2*cA c (K1 f)) ∧ (∑ d ∈ range 3,((fA f c (2*d+2)-fA f c (2*d+1))^2+3*(fA f c (2*d+2)+fA f c (2*d+1)-2*cA c f)^2))≤ xw (sz c)^2*cA c (K1 f) := by
  have dc := h.continuous_fderiv one_ne_zero
  --> dc : Continuous (fderiv ℝ f)
  let P := PP (cL c) fun _ => xw (sz c)
  let g d p := xw (sz c)*fderiv ℝ f (P p) (ed d)
  have gc (d) : Continuous (g d) := by fun_prop
  have D (l : ℝ) (d t) := (((hasDerivAt_id' t).const_mul (xw (sz c))).const_add l).smul_const (ed d)
  --> D : ∀ (l : ℝ) (d : Fin 3) (t : ℝ), HasDerivAt (fun y => (l + xw (sz c) * y) • ed d) ((xw (sz c) * 1) • ed d) t
  have E {q : ℝ → Space} {d t} (k : HasDerivAt q ((xw (sz c)*1)•ed d) t) : HasDerivAt (fun t => f (q t)) (xw (sz c)*fderiv ℝ f (q t) (ed d)) t := ((h.differentiable one_ne_zero _).hasFDerivAt.comp_hasDerivAt t k).congr_deriv (by simp)
  have H := po3 (fun p => f (P p)) (g 0) (g 1) (g 2) (h.continuous.comp (PPc _ _)) (gc _) (gc _) (gc _) (fun a b t => E (q:=fun t => P (t,a,b)) (((D (cL c 0) 0 t).add_const ((cL c 1+xw (sz c)*a)•ed 1)).add_const ((cL c 2+xw (sz c)*b)•ed 2))) (fun a b t => E (q:=fun t => P (a,t,b)) (((D (cL c 1) 1 t).const_add ((cL c 0+xw (sz c)*a)•ed 0)).add_const ((cL c 2+xw (sz c)*b)•ed 2))) (fun a b t => E (q:=fun t => P (a,b,t)) ((D (cL c 2) 2 t).const_add ((cL c 0+xw (sz c)*a)•ed 0+(cL c 1+xw (sz c)*b)•ed 1)))
  have I (d) := h3 (fun a b c => g d (a,b,c)^2) ((gc d).pow 2)
  --> I : ∀ (d : Fin 3), HI nu (fun p => g d (p.1, p.2.1, p.2.2) ^ 2) (A3 fun a b c => g d (a, b, c) ^ 2)
  have e := (((I 0).add (I 1)).add (I 2)).e.symm.trans (((hAV (cL c) (fun _ => xw (sz c)) _ (K1c h)).mul (xw (sz c)^2)).c (fun x => by simp only [K1,g,P,Fin.sum_univ_three]; ring) rfl).e
  --> e : (((A3 fun a b c => g 0 (a, b, c) ^ 2) + A3 fun a b c => g 1 (a, b, c) ^ 2) + A3 fun a b c => g 2 (a, b, c) ^ 2) = xw (sz c) ^ 2 * AV (cL c) (fun x => xw (sz c)) (K1 f)
  dsimp only at H; rw [e] at H
  refine ⟨H.1,le_of_eq_of_le ?_ H.2⟩
  have this (a b) : xp (a+b)=xp a+xw b := by simp [xp,xw]; /-> ⊢ (↑a + ↑b) / 8192 - 128 = ↑a / 8192 - 128 + ↑b / 8192 -/ ring
  simp [sum_range_succ,fA,cA,AV,A3,P,PP,fl,fw,cL,this,show xw 0=0 by simp [xw]]
noncomputable def Gk (k : ℕ) := G (da k) (pt (dx k))
@[fun_prop] lemma Gkc (k) : Continuous (Gk k) := by unfold Gk G; fun_prop
noncomputable def Wc (c : ℕ) (x : Space) := ∑ k ∈ range 168,co c k*Gk k x
@[fun_prop] lemma Wcc (c) : Continuous (Wc c) := by unfold Wc; /-> ⊢ Continuous fun x => ∑ k ∈ range 168, co c k * Gk k x -/ fun_prop
lemma dap (F : Facts) (k) : 0<da k := (F.1.1 _ (Nat.mod_lt _ (by omega))).1
lemma szp (F : Facts) {c} (h : c<nc) : 0<xw (sz c) := by have := (F.2.2.2.2.2.2.1.1 c h).1; unfold xw; /-> this : 0 < sz c  ⊢ 0 < ↑(sz c) / 8192 -/ positivity
lemma Wmx (F : Facts) {c} (h : c<nc) : ∀ᵐ p ∂nu,Wc c (PP (cL c) (fun _ => xw (sz c)) p)≤ mx c := by
  have hp := szp F h
  --> hp : 0 < xw (sz c)
  have a (d) : ∀ᵐ t ∂mu,∃ j ∈ range 4,∀ k,gm c k d j≤Real.exp (-da k*(cL c d+xw (sz c)*t-dx k d)^2) ∧ Real.exp (-da k*(cL c d+xw (sz c)*t-dx k d)^2)≤ gM c k d j := by
    refine (ae_restrict_mem measurableSet_Ioc).mono fun t m => ?_
    --> t : ℝ;  m : t ∈ Set.Ioc 0 1
    obtain ⟨j,l,u,v⟩ : ∃ j ∈ range 4,(j:ℝ)≤4*t ∧ 4*t≤ j+1 := by
      rcases m.2.eq_or_lt with e|e
      --> e : t = 1
      · exact ⟨3,by norm_num [e]⟩
      --> e : t < 1
      · exact ⟨⌊4*t⌋₊,mem_range.2 ((Nat.floor_lt' (by omega)).2 (by push_cast; linarith)),Nat.floor_le (by linarith [m.1]),(Nat.lt_floor_add_one _).le⟩
    refine ⟨j,l,fun k => ?_⟩
    --> k : ℕ
    have b : |ds c k d j-(|cL c d+xw (sz c)*t-dx k d|)|≤ xw (sz c)/8 := (abs_abs_sub_abs_le_abs_sub _ _).trans (by unfold cL; rw [abs_le]; /-> ⊢ -(xw (sz c) / 8) ≤ xp (lo c d) + xw (sz c) * (↑j + 0.5) / 4 - dx k d - (xp (lo c d) + xw (sz c) * t - dx k d) ∧ xp (lo c d) + xw (sz c) * (↑j + 0.5) / 4 - dx k d - (xp (lo c d) + xw (sz c) * t - dx k d) ≤ xw (sz c) / 8 -/ constructor <;> nlinarith)
    rw [abs_le] at b
    --> b : -(xw (sz c) / 8) ≤ … ∧ ds c k d j - |cL c d + xw (sz c) * t - dx k d| ≤ xw (sz c) / 8
    have := dap F k
    --> this : 0 < da k
    rw [← sq_abs]; simp only [gm,gM,neg_mul]; constructor <;> gcongr
    --> ⊢ |cL c d + xw (sz c) * t - dx k d| ≤ ds c k d j + xw (sz c) / 8
    · linarith [b.1]
    --> ⊢ max (ds c k d j - xw (sz c) / 8) 0 ≤ |cL c d + xw (sz c) * t - dx k d|
    · exact max_le (by linarith [b.2]) (abs_nonneg _)
  filter_upwards [Measure.quasiMeasurePreserving_fst.ae (a 0),Measure.quasiMeasurePreserving_snd.ae (Measure.quasiMeasurePreserving_fst.ae (a 1)),Measure.quasiMeasurePreserving_snd.ae (Measure.quasiMeasurePreserving_snd.ae (a 2))] with p ⟨i,li,u⟩ ⟨j,lj,v⟩ ⟨l,ll,w⟩
  --> p : ℝ × ℝ × ℝ;  i : ℕ;  li : i ∈ range 4
  --> u : ∀ (k : ℕ), gm c k 0 i ≤ Real.exp (-da k * (cL c 0 + xw (sz c) * p.1 - dx k 0) ^ 2) ∧ Real.exp (-da k * (cL c 0 + xw (sz c) * p.1 - dx k 0) ^ 2) ≤ gM c k 0 i
  --> j : ℕ;  lj : j ∈ range 4
  --> v : ∀ (k : ℕ), gm c k 1 j ≤ Real.exp (-da k * (cL c 1 + xw (sz c) * p.2.1 - dx k 1) ^ 2) ∧ Real.exp (-da k * (cL c 1 + xw (sz c) * p.2.1 - dx k 1) ^ 2) ≤ gM c k 1 j
  --> l : ℕ;  ll : l ∈ range 4
  --> w : ∀ (k : ℕ), gm c k 2 l ≤ Real.exp (-da k * (cL c 2 + xw (sz c) * p.2.2 - dx k 2) ^ 2) ∧ Real.exp (-da k * (cL c 2 + xw (sz c) * p.2.2 - dx k 2) ^ 2) ≤ gM c k 2 l
  have H := F.2.2.2.2.2.2.2.2.2.2.2.2.2.2.2.2.2.2.2.2.1 c h
  --> H : viol c = 0
  simp only [viol,sum_eq_zero_iff,ite_eq_left_iff,one_ne_zero,imp_false,not_not] at H
  --> H : ∀ i ∈ range 4, ∀ i_1 ∈ range 4, ∀ i_2 ∈ range 4, ∑ x ∈ range 168, max (co c x * (gM c x 0 i * gM c x 1 i_1 * gM c x 2 i_2)) (co c x * (gm c x 0 i * gm c x 1 i_1 * gm c x 2 i_2)) ≤ mx c
  refine le_trans (rsl fun k _ => ?_) (H i li j lj l ll)
  --> k : ℕ;  x✝ : k < 168
  --> ⊢ co c k * Gk k (PP (cL c) (fun x => xw (sz c)) p) ≤ max (co c k * (gM c k 0 i * gM c k 1 j * gM c k 2 l)) (co c k * (gm c k 0 i * gm c k 1 j * gm c k 2 l))
  have e : Gk k (PP (cL c) (fun _ => xw (sz c)) p)=Real.exp (-da k*(cL c 0+xw (sz c)*p.1-dx k 0)^2)*Real.exp (-da k*(cL c 1+xw (sz c)*p.2.1-dx k 1)^2)*Real.exp (-da k*(cL c 2+xw (sz c)*p.2.2-dx k 2)^2) := by simp [Gk,Gp,Fin.prod_univ_three,PP,ed,pt]
  --> e : Gk k (PP (cL c) (fun x => xw (sz c)) p) = Real.exp (-da k * (cL c 0 + xw (sz c) * p.1 - dx k 0) ^ 2) * Real.exp (-da k * (cL c 1 + xw (sz c) * p.2.1 - dx k 1) ^ 2) * Real.exp (-da k * (cL c 2 + xw (sz c) * p.2.2 - dx k 2) ^ 2)
  have m {a b c d e f : ℝ} (x : a.exp≤ d.exp) (y : b.exp≤ e.exp) (z : c.exp≤ f.exp) : a.exp*b.exp*c.exp≤ d.exp*e.exp*f.exp := by gcongr ?_*?_*?_
  rw [e]; rcases le_total 0 (co c k) with s|s
  --> s : 0 ≤ co c k
  --> ⊢ co c k * (Real.exp (-da k * (cL c 0 + xw (sz c) * p.1 - dx k 0) ^ 2) * Real.exp (-da k * (cL c 1 + xw (sz c) * p.2.1 - dx k 1) ^ 2) * Real.exp (-da k * (cL c 2 + xw (sz c) * p.2.2 - dx k 2) ^ 2)) ≤ …
  · exact le_max_of_le_left (mul_le_mul_of_nonneg_left (m (u k).2 (v k).2 (w k).2) s)
  --> s : co c k ≤ 0
  --> ⊢ co c k * (Real.exp (-da k * (cL c 0 + xw (sz c) * p.1 - dx k 0) ^ 2) * Real.exp (-da k * (cL c 1 + xw (sz c) * p.2.1 - dx k 1) ^ 2) * Real.exp (-da k * (cL c 2 + xw (sz c) * p.2.2 - dx k 2) ^ 2)) ≤ …
  · exact le_max_of_le_right (mul_le_mul_of_nonpos_left (m (u k).1 (v k).1 (w k).1) s)
lemma cell (F : Facts) {f} (h : ContDiff ℝ 1 f) {c} (l : c<nc) : CQ c (fA f c)≤(0.5-80*ha)*(vol c*cA c (K1 f))-vol c*cA c (fun x => (Wc c x+se c)*f x^2) := by
  have hp := szp F l
  --> hp : 0 < xw (sz c)
  have fc := h.continuous
  --> fc : Continuous f
  let P := PP (cL c) fun _ => xw (sz c)
  have I (g) (k : Continuous g) : HI nu (fun p => g (P p)) (cA c g) := hAV _ _ g k
  have T (d : Fin 3) := F.2.2.2.2.2.2.2.2.2.2.1 c l d d.2
  --> T : ∀ (d : Fin 3), ivd (iv c ↑d) = ↑d ∧ ivl (iv c ↑d) = lo c ↑d ∧ ivw (iv c ↑d) = sz c
  have M1 : HI nu (fun p => Wc c (P p)) (m1 c) := HI.rs 168 fun k _ => ((I (Gk k) (Gkc k)).c (fun _ => rfl) (by
    --> k : ℕ;  x✝ : k < 168  ⊢ cA c (Gk k) = ∏ d ∈ range 3, t1 (iv c d) k
    rw [cA,Gk,funext (Gp _ _),AVp _ _ fun d x => Real.exp (-da k*(x-pt (dx k) d)^2),prod_range]
    --> ⊢ (∏ d, av fun t => Real.exp (-da k * (cL c ↑d + xw (sz c) * t - (pt (dx k)).ofLp d) ^ 2)) = ∏ i, t1 (iv c ↑i) k
    simp only [agI (dap F k) hp,t1,T,pt,cL])).mul _
  have M2 : HI nu (fun p => Wc c (P p)^2) (m2 c) := by
    refine (HI.rs 168 fun k _ => HI.rs 168 fun j _ => (I (fun x => Gk k x*Gk j x) (by fun_prop)).mul (co c k*co c j)).c (fun p => by rw [pow_two,Wc,sum_mul_sum]; exact rsc fun _ _ => rsc fun _ _ => by ring) (rsc fun k _ => rsc fun j _ => ?_)
    --> k : ℕ;  x✝¹ : k < 168;  j : ℕ;  x✝ : j < 168
    --> ⊢ (co c k * co c j * cA c fun x => Gk k x * Gk j x) = co c k * co c j * ∏ d ∈ range 3, t2 (iv c d) k j
    have q := add_pos (dap F k) (dap F j)
    --> q : 0 < da k + da j
    simp only [Gk,Gp,← prod_mul_distrib]
    --> ⊢ (co c k * co c j * cA c fun x => ∏ x_1, Real.exp (-da k * (x.ofLp x_1 - (pt (dx k)).ofLp x_1) ^ 2) * Real.exp (-da j * (x.ofLp x_1 - (pt (dx j)).ofLp x_1) ^ 2)) = …
    rw [cA,AVp _ _ fun d x => Real.exp (-da k*(x-pt (dx k) d)^2)*Real.exp (-da j*(x-pt (dx j) d)^2),prod_range]
    --> ⊢ (co c k * co c j * ∏ d, av fun t => Real.exp (-da k * (cL c ↑d + xw (sz c) * t - (pt (dx k)).ofLp d) ^ 2) * Real.exp (-da j * (cL c ↑d + xw (sz c) * t - (pt (dx j)).ofLp d) ^ 2)) = co c k * co c j * ∏ i, t2 (iv c ↑i) k j
    simp only [gmul q,avml,agI q hp,t2,ag2,T,pt,cL]
  obtain ⟨a,b,e,t,d⟩ := F.2.2.2.2.2.2.2.2.2.2.2.1.1 c l
  --> a : 0 < lam c;  b : 0 ≤ lam c + mx c + se c;  e : 0 ≤ ee c
  --> t : (ee c + (lam c + mx c + se c) / 9.8596) * xw (sz c) ^ 2 ≤ 0.5 - 80 * ha
  --> d : m1 c + se c + (m2 c - m1 c ^ 2) / lam c ≤ dd c
  obtain ⟨p,q⟩ := cpo h c
  --> p : (cA c fun x => f x ^ 2) ≤ cA c f ^ 2 + 1 / 9.8596 * (xw (sz c) ^ 2 * cA c (K1 f))
  --> q : ∑ d ∈ range 3, ((fA f c (2 * d + 2) - fA f c (2 * d + 1)) ^ 2 + 3 * (fA f c (2 * d + 2) + fA f c (2 * d + 1) - 2 * cA c f) ^ 2) ≤ xw (sz c) ^ 2 * cA c (K1 f)
  have u0 : fA f c 0=cA c f := rfl
  have J := I f fc
  --> J : HI nu (fun p => f (P p)) (cA c f)
  rw [CQ,u0]
  --> ⊢ vol c * (ee c * ∑ d ∈ range 3, ((fA f c (2 * d + 2) - fA f c (2 * d + 1)) ^ 2 + 3 * (fA f c (2 * d + 2) + fA f c (2 * d + 1) - 2 * cA c f) ^ 2) - dd c * cA c f ^ 2) ≤ …
  generalize cA c f=u at *
  --> u : ℝ;  p : (cA c fun x => f x ^ 2) ≤ u ^ 2 + 1 / 9.8596 * (xw (sz c) ^ 2 * cA c (K1 f))
  --> q : ∑ d ∈ range 3, (… + 3 * (… - 2 * u) ^ 2) ≤ xw (sz c) ^ 2 * cA c (K1 f);  u0 : fA f c 0 = u
  --> J : HI nu (fun p => f (P p)) u
  --> ⊢ vol c * (ee c * ∑ d ∈ range 3, (… + 3 * (… - 2 * u) ^ 2) - dd c * u ^ 2) ≤ …
  have R := ((I (fun x => f x^2) (by fun_prop)).sub (J.mul (2*u))).add (hcs (u^2))
  --> R : HI nu (fun x => f (P x) ^ 2 - 2 * u * f (P x) + u ^ 2) ((cA c fun x => f x ^ 2) - 2 * u * u + u ^ 2)
  have V := (M2.sub (M1.mul (2*m1 c))).add (hcs (m1 c^2))
  --> V : HI nu (fun x => Wc c (P x) ^ 2 - 2 * m1 c * Wc c (P x) + m1 c ^ 2) (m2 c - 2 * m1 c * m1 c + m1 c ^ 2)
  have L := (I (fun x => (Wc c x+se c)*f x^2) (by fun_prop)).ale ((((R.mul (lam c+mx c+se c)).add (V.mul (u^2/lam c))).add ((M1.add (hcs (se c))).mul (u^2))).add ((J.sub (hcs u)).mul (2*u*(m1 c+se c)))) ((Wmx F l).mono fun x (m : Wc c (P x)≤_) => by
    --> x : ℝ × ℝ × ℝ;  m : Wc c (P x) ≤ mx c
    --> ⊢ (Wc c (P x) + se c) * f (P x) ^ 2 ≤ (lam c + mx c + se c) * (f (P x) ^ 2 - 2 * u * f (P x) + u ^ 2) + u ^ 2 / lam c * (Wc c (P x) ^ 2 - 2 * m1 c * Wc c (P x) + m1 c ^ 2) + u ^ 2 * (Wc c (P x) + se c) + 2 * u * (m1 c + se c) * (f (P x) - u)
    have s (x y : ℝ) : 2*x*y≤ lam c*x^2+y^2/lam c := by field_simp; /-> ⊢ 2 * x * y * lam c ≤ x ^ 2 * lam c ^ 2 + y ^ 2 -/ nlinarith only [sq_nonneg (lam c*x-y)]
    linear_combination s (f (P x)-u) (u*(Wc c (P x)-m1 c))+mul_le_mul_of_nonneg_right m (sq_nonneg (f (P x)-u)))
  --> L : (cA c fun x => (Wc c x + se c) * f x ^ 2) ≤ (lam c + mx c + se c) * ((cA c fun x => f x ^ 2) - 2 * u * u + u ^ 2) + u ^ 2 / lam c * (m2 c - 2 * m1 c * m1 c + m1 c ^ 2) + u ^ 2 * (m1 c + se c) + 2 * u * (m1 c + se c) * (u - u)
  have k : 0≤ cA c (K1 f) := (I _ (K1c h)).pos fun _ => by unfold K1; /-> x✝ : ℝ × ℝ × ℝ  ⊢ 0 ≤ ∑ d, (fderiv ℝ f (P x✝)) (ed d) ^ 2 -/ positivity
  rw [mul_left_comm _ (vol c),← mul_sub]; refine mul_le_mul_of_nonneg_left ?_ (pow_pos hp 3).le
  --> ⊢ … - dd c * u ^ 2 ≤ (0.5 - 80 * ha) * cA c (K1 f) - …
  linear_combination L+mul_le_mul_of_nonneg_left p b+mul_le_mul_of_nonneg_left q e+mul_le_mul_of_nonneg_left t k+mul_le_mul_of_nonneg_left d (sq_nonneg u)
open MeasureTheory Numerics Finset
def cB (c : ℕ) := Box (cL c) (xw (sz c))
lemma mB {l h x} : x ∈ Box l h ↔ ∀ d : Fin 3,l d<x d ∧ x d≤ l d+h := by simp [Box]
lemma dis (F : Facts) {c e x} (h : c<nc) (k : e<nc) (a : x ∈ cB c) (b : x ∈ cB e) : c=e := by
  have s {c e} (a : x ∈ cB c) (b : x ∈ cB e) (d) (l : d<3) : lo c d<lo e d+sz e := by
    have := (mB.1 a ⟨d,l⟩).1.trans_le (mB.1 b ⟨d,l⟩).2
    --> this : cL c ↑⟨d, l⟩ < cL e ↑⟨d, l⟩ + xw (sz e)
    simp only [cL,xp,xw] at this; rify; /-> this : ↑(lo c d) / 8192 - 128 < ↑(lo e d) / 8192 - 128 + ↑(sz e) / 8192  ⊢ ↑(lo c d) < ↑(lo e d) + ↑(sz e) -/ linarith
  have := F.2.2.2.2.2.2.2.1 c h e; have := F.2.2.2.2.2.2.2.1 e k c
  --> this✝ : e < c → lo c 0 + sz c ≤ lo e 0 ∨ lo e 0 + sz e ≤ lo c 0 ∨ lo c 1 + sz c ≤ lo e 1 ∨ lo e 1 + sz e ≤ lo c 1 ∨ lo c 2 + sz c ≤ lo e 2 ∨ lo e 2 + sz e ≤ lo c 2
  --> this : c < e → lo e 0 + sz e ≤ lo c 0 ∨ lo c 0 + sz c ≤ lo e 0 ∨ lo e 1 + sz e ≤ lo c 1 ∨ lo c 1 + sz c ≤ lo e 1 ∨ lo e 2 + sz e ≤ lo c 2 ∨ lo c 2 + sz c ≤ lo e 2
  have := s a b 0; have := s a b 1; have := s a b 2; have := s b a 0; have := s b a 1; have := s b a 2
  --> this✝⁴ : 0 < 3 → lo c 0 < lo e 0 + sz e;  this✝³ : 1 < 3 → lo c 1 < lo e 1 + sz e
  --> this✝² : 2 < 3 → lo c 2 < lo e 2 + sz e;  this✝¹ : 0 < 3 → lo e 0 < lo c 0 + sz c
  --> this✝ : 1 < 3 → lo e 1 < lo c 1 + sz c;  this : 2 < 3 → lo e 2 < lo c 2 + sz c
  omega
lemma cov (F : Facts) : ∀ᵐ x : Space,x ∈ Box (fun _ => -128) 256 → ∃ c<nc,x ∈ cB c := by
  have : (⋃ c ∈ range nc,cB c)=ᵐ[volume] Box (fun _ => -128) 256 := by
    refine ae_eq_of_subset_of_measure_ge (Set.iUnion₂_subset fun c l x m => mB.2 fun d => ?_) ?_ (measurableSet_biUnion _ fun c _ => Bm _ _).nullMeasurableSet (by simp [Bv])
    --> c : ℕ;  l : c ∈ range nc;  x : Space;  m : x ∈ cB c;  d : Fin 3
    --> ⊢ -128 < x.ofLp d ∧ x.ofLp d ≤ -128 + 256
    · have a := mB.1 m d
      --> a : cL c ↑d < x.ofLp d ∧ x.ofLp d ≤ cL c ↑d + xw (sz c)
      have b := (F.2.2.2.2.2.2.1.1 c (mem_range.1 l)).2 d d.2
      --> b : lo c ↑d + sz c ≤ 2097152
      rify at b; simp only [cL,xp,xw] at a
      --> a : ↑(lo c ↑d) / 8192 - 128 < x.ofLp d ∧ x.ofLp d ≤ ↑(lo c ↑d) / 8192 - 128 + ↑(sz c) / 8192
      --> b : ↑(lo c ↑d) + ↑(sz c) ≤ 2097152
      constructor <;> linarith [a.1,a.2,(Nat.cast_nonneg (lo c d) : (0:ℝ)≤_)]
    --> ⊢ volume (Box (fun x => -128) 256) ≤ volume (⋃ c ∈ range nc, cB c)
    rw [measure_biUnion_finset (f:=cB) (fun c h e k n => Set.disjoint_left.2 fun x a b => n (dis F (mem_range.1 h) (mem_range.1 k) a b)) fun c _ => Bm _ _]
    --> ⊢ volume (Box (fun x => -128) 256) ≤ ∑ p ∈ range nc, volume (cB p)
    have p (n) : 0≤ xw n := by unfold xw; /-> ⊢ 0 ≤ ↑n / 8192 -/ positivity
    simp only [cB,Bv,← ENNReal.ofReal_pow (p _)]
    --> ⊢ ENNReal.ofReal 256 ^ 3 ≤ ∑ p ∈ range nc, ENNReal.ofReal (xw (sz p) ^ 3)
    rw [← ENNReal.ofReal_sum_of_nonneg fun c _ => pow_nonneg (p _) 3]
    --> ⊢ ENNReal.ofReal 256 ^ 3 ≤ ENNReal.ofReal (∑ i ∈ range nc, xw (sz i) ^ 3)
    have e := congrArg (Nat.cast : ℕ → ℝ) F.2.2.2.2.2.2.1.2
    --> e : ↑(∑ c ∈ range nc, sz c ^ 3) = ↑(2097152 ^ 3)
    push_cast at e
    --> e : ∑ x ∈ range nc, ↑(sz x) ^ 3 = 9223372036854775808
    simp only [xw,div_pow,← sum_div,e]; /-> ⊢ ENNReal.ofReal 256 ^ 3 ≤ ENNReal.ofReal (9223372036854775808 / 8192 ^ 3) -/ norm_num
  --> this : ⋃ c ∈ range nc, cB c =ᵐ[volume] Box (fun x => -128) 256
  filter_upwards [this.mem_iff] with x e m
  --> x : Space;  e : x ∈ ⋃ c ∈ range nc, cB c ↔ x ∈ Box (fun x => -128) 256
  --> m : x ∈ Box (fun x => -128) 256
  simpa using e.2 m
noncomputable def stp (g : ℕ → Space → ℝ) (x : Space) := ∑ c ∈ range nc,(cB c).indicator (g c) x
lemma stp1 (F : Facts) {c x} (h : c<nc) (m : x ∈ cB c) (g) : stp g x=g c x := by
  rw [stp,sum_eq_single_of_mem c (mem_range.2 h) fun e k n => Set.indicator_of_notMem (fun b => n (dis F (mem_range.1 k) h b m)) _,Set.indicator_of_mem m]
lemma stp0 {x} (h : ¬∃ c<nc,x ∈ cB c) (g) : stp g x=0 := sum_eq_zero fun c l => Set.indicator_of_notMem (fun m => h ⟨c,mem_range.1 l,m⟩) _
lemma stpI (F : Facts) (g : ℕ → Space → ℝ) (h : ∀ c,Continuous (g c)) : HI volume (stp g) (∑ c ∈ range nc,vol c*cA c (g c)) := HI.rs nc fun c l => BI _ (szp F l).le _ (h c)
lemma stpm (g) (f : Space → ℝ) (x) : stp (fun c x => g c x*f x) x=stp g x*f x := by simp only [stp,sum_mul,Set.indicator_mul_left]
structure Bd (u : Space → ℝ) : Prop where
  m : Measurable u
  b : ∃ C,∀ x,‖u x‖≤C
lemma stpB (g : ℕ → Space → ℝ) (h : ∀ c,Continuous (g c)) : Bd (stp g) := by
  refine ⟨Finset.measurable_sum _ fun c _ => (h c).measurable.indicator (Bm _ _),?_⟩
  --> ⊢ ∃ C, ∀ (x : Space), ‖stp g x‖ ≤ C
  have this (c) : ∃ C,∀ x,‖(cB c).indicator (g c) x‖≤C := by
    obtain ⟨C,k⟩ := (isCompact_univ_pi fun d : Fin 3 => isCompact_Icc (a:=cL c d) (b:=cL c d+xw (sz c))).exists_bound_of_continuousOn (f:=fun x => g c (WithLp.toLp 2 x)) (Continuous.continuousOn (by fun_prop))
    --> C : ℝ
    --> k : ∀ x ∈ Set.univ.pi fun d => Set.Icc (cL c ↑d) (cL c ↑d + xw (sz c)), ‖g c (WithLp.toLp 2 x)‖ ≤ C
    refine ⟨max C 0,fun x => ?_⟩
    --> x : Space  ⊢ ‖(cB c).indicator (g c) x‖ ≤ max C 0
    by_cases m : x ∈ cB c
    --> m : x ∈ cB c
    · rw [Set.indicator_of_mem m]; /-> ⊢ ‖g c x‖ ≤ max C 0 -/ exact le_max_of_le_left (k x.ofLp fun d e => Set.Ioc_subset_Icc_self (m d e))
    --> m : x ∉ cB c
    · simp [m]
  choose C k using this
  --> C : ℕ → ℝ;  k : ∀ (c : ℕ) (x : Space), ‖(cB c).indicator (g c) x‖ ≤ C c
  exact ⟨_,fun x => norm_sum_le_of_le _ fun c _ => k c x⟩
lemma Bd.mul {u} (h : Bd u) {α : Type} [MeasurableSpace α] {μ : Measure α} {p : α → Space} (m : Measurable p) {f : α → ℝ} (I : Integrable f μ) : Integrable (fun x => u (p x)*f x) μ := by
  obtain ⟨C,b⟩ := h.b
  --> C : ℝ;  b : ∀ (x : Space), ‖u x‖ ≤ C
  exact I.bdd_mul (h.m.comp m).aestronglyMeasurable (.of_forall fun x => b _)
noncomputable def WW := stp fun c x => Wc c x+se c
noncomputable def UU (k : ℕ) := stp fun c _ => uu k c
lemma onebody (F : Facts) {f} (h : ContDiff ℝ 1 f) (k : HasCompactSupport f) : ∫ x,WW x*f x^2≤(0.5-80*ha)*(∫ x,K1 f x)+∑ k ∈ range 10,(∫ x,UU k x*f x)^2 := by
  have fc := h.continuous
  --> fc : Continuous f
  have a := (stpI F (fun c x => (Wc c x+se c)*f x^2) (by fun_prop)).e
  --> a : ∫ (x : Space), stp (fun c x => (Wc c x + se c) * f x ^ 2) x = ∑ c ∈ range nc, vol c * cA c fun x => (Wc c x + se c) * f x ^ 2
  simp only [stpm] at a
  --> a : ∫ (x : Space), stp (fun c x => Wc c x + se c) x * f x ^ 2 = …
  have b (k) : ∫ x,UU k x*f x=∑ c ∈ range nc,uu k c*vol c*cA c f := ((stpI F (fun c x => uu k c*f x) (by fun_prop)).c (stpm _ _) (rsc fun c _ => by simp only [cA,AV,A3,avml]; ring)).e
  have I : Integrable (K1 f) := (K1c h).integrable_of_hasCompactSupport ((k.fderiv ℝ).comp_left (g:=fun L : Space →L[ℝ] ℝ => ∑ d,L (ed d)^2) (by simp))
  have c := (stpI F _ fun _ => K1c h).le (hi I) fun x => by
    --> x : Space  ⊢ stp (fun x => K1 f) x ≤ K1 f x
    by_cases e : ∃ c<nc,x ∈ cB c
    --> e : ∃ c < nc, x ∈ cB c
    · obtain ⟨c,l,m⟩ := e; /-> c : ℕ;  l : c < nc;  m : x ∈ cB c -/ rw [stp1 F l m]
    --> e : ¬∃ c < nc, x ∈ cB c
    · rw [stp0 e,K1]; /-> ⊢ 0 ≤ ∑ d, (fderiv ℝ f x) (ed d) ^ 2 -/ positivity
  --> c : ∑ c ∈ range nc, vol c * cA c (K1 f) ≤ ∫ (x : Space), K1 f x
  have d := rsl fun c l => cell F h (c:=c) l
  --> d : ∑ i ∈ range nc, CQ i (fA f i) ≤ ∑ i ∈ range nc, ((0.5 - 80 * ha) * (vol i * cA i (K1 f)) - vol i * cA i fun x => (Wc i x + se i) * f x ^ 2)
  rw [sum_sub_distrib,← mul_sum] at d
  --> d : ∑ i ∈ range nc, CQ i (fA f i) ≤ (0.5 - 80 * ha) * ∑ i ∈ range nc, vol i * cA i (K1 f) - ∑ x ∈ range nc, vol x * cA x fun x_1 => (Wc x x_1 + se x) * f x_1 ^ 2
  simp only [b,WW]
  --> ⊢ ∫ (x : Space), stp (fun c x => Wc c x + se c) x * f x ^ 2 ≤ … + ∑ x ∈ range 10, (∑ c ∈ range nc, uu x c * vol c * cA c f) ^ 2
  linarith [cert2 F fc,mul_le_mul_of_nonneg_left c F.2.2.2.2.2.2.2.2.2.2.2.1.2]
lemma ons (F : Facts) {t} (l : t<28) (x : Cf) (g : Fin 20 → ℝ) (h : ∀ i,0≤ g i ∧ g i≤1) : ∑ i,(g i*(∑ k ∈ range 168,sg t k*Gk k (x i))-g i^2/2)-gam t/2≤∑ i,∑ j ∈ Iio i,G (tt t) (x j) (x i) := by
  have tp := (F.1.1 t l).1
  --> tp : 0 < tt t
  have q : 0<2*tt t+2*tt t := by positivity
  have np := nmp q
  --> np : 0 < nm (2 * tt t + 2 * tt t)
  have bp (k) (m : k<168) (z : sg t k≠0) : 0<2*tt t-da k ∧ 0<be t k := by
    have a := sub_pos.2 ((F.2.2.2.2.2.2.2.2.1 t l k m).resolve_left z); have := dap F k
    --> a : 0 < 2 * tt t - da k;  this : 0 < da k
    exact ⟨a,by unfold be; /-> ⊢ 0 < 2 * tt t * da k / (2 * tt t - da k) -/ positivity⟩
  let a i z := g i*G (2*tt t) (x i) z
  let b k z := sw t k*G (be t k) (pt (dx k)) z
  have Z : HI volume (fun _ : Space => 0) 0 := ⟨integrable_zero _ _ _,by simp⟩
  --> Z : HI volume (fun x => 0) 0
  have A (i j) : HI volume (fun z => a i z*a j z) (nm (2*tt t+2*tt t)*(g i*g j*G (tt t) (x j) (x i))) := ((GG q (x i) (x j)).mul (g i*g j)).c (fun z => by simp only [a]; ring) (by
    --> i j : Fin 20
    --> ⊢ g i * g j * oo (2 * tt t) (2 * tt t) (‖x i - x j‖ ^ 2) = nm (2 * tt t + 2 * tt t) * (g i * g j * G (tt t) (x j) (x i))
    rw [oo,G,show 2*tt t*(2*tt t)/(2*tt t+2*tt t)=tt t by field_simp; ring]; /-> ⊢ g i * g j * (Real.exp (-tt t * ‖x i - x j‖ ^ 2) * nm (2 * tt t + 2 * tt t)) = nm (2 * tt t + 2 * tt t) * (g i * g j * Real.exp (-tt t * ‖x i - x j‖ ^ 2)) -/ ring)
  have B (i k) (m : k<168) : HI volume (fun z => a i z*b k z) (g i*(sg t k*Gk k (x i))) := by
    by_cases z : sg t k=0
    --> z : sg t k = 0
    · simpa [b,sw,z] using Z
    --> z : ¬sg t k = 0
    obtain ⟨u,v⟩ := bp k m z
    --> u : 0 < 2 * tt t - da k;  v : 0 < be t k
    have w : 0<be t k+2*tt t := by positivity
    have := nmp w
    --> this : 0 < nm (be t k + 2 * tt t)
    refine ((GG w (pt (dx k)) (x i)).mul (g i*sw t k)).c (fun z => by simp only [a,b]; ring) ?_
    --> ⊢ g i * sw t k * oo (be t k) (2 * tt t) (‖pt (dx k) - x i‖ ^ 2) = g i * (sg t k * Gk k (x i))
    rw [oo,show be t k*(2*tt t)/(be t k+2*tt t)=da k by rw [div_eq_iff w.ne',be]; field_simp; ring,sw,Gk,G,norm_sub_rev]; /-> ⊢ g i * (sg t k / nm (be t k + 2 * tt t)) * (Real.exp (-da k * ‖x i - pt (dx k)‖ ^ 2) * nm (be t k + 2 * tt t)) = g i * (sg t k * Real.exp (-da k * ‖x i - pt (dx k)‖ ^ 2)) -/ field_simp
  have C (k) (m : k<168) (j) (n : j<168) : HI volume (fun z => b k z*b j z) (if sg t k=0 ∨ sg t j=0 then 0 else sw t k*sw t j*oo (be t k) (be t j) (∑ d ∈ range 3,(dx k d-dx j d)^2)) := by
    split_ifs with z
    --> z : sg t k = 0 ∨ sg t j = 0  ⊢ HI volume (fun z => b k z * b j z) 0
    · rcases z with z|z <;> simpa [b,sw,z] using Z
    --> z : ¬(sg t k = 0 ∨ sg t j = 0)  ⊢ HI volume (fun z => b k z * b j z) (sw t k * sw t j * …)
    rw [not_or] at z
    --> z : ¬sg t k = 0 ∧ ¬sg t j = 0
    exact ((GG (add_pos (bp k m z.1).2 (bp j n z.2).2) (pt (dx k)) (pt (dx j))).mul (sw t k*sw t j)).c (fun z => by simp only [b]; ring) (by rw [ptd])
  unfold gam
  --> ⊢ … - (nm (2 * tt t + 2 * tt t) * ∑ k ∈ range 168, ∑ l ∈ range 168, if sg t k = 0 ∨ sg t l = 0 then 0 else sw t k * sw t l * oo (be t k) (be t l) (∑ d ∈ range 3, (dx k d - dx l d) ^ 2)) / 2 ≤ ∑ i, ∑ j < i, G (tt t) (x j) (x i)
  generalize nm (2*tt t+2*tt t)=n at *
  --> n : ℝ;  np : 0 < n
  --> A : ∀ (i j : Fin 20), HI volume (fun z => a i z * a j z) (n * (g i * g j * G (tt t) (x j) (x i)))
  --> ⊢ … - (n * …) / 2 ≤ ∑ i, ∑ j < i, G (tt t) (x j) (x i)
  have L := ((HI.us fun i => HI.rs 168 (B i)).mul 2).le (((HI.us fun i => HI.us (A i)).mul n⁻¹).add ((HI.rs 168 fun k m => HI.rs 168 (C k m)).mul n)) fun z => by
    --> z : Space
    --> ⊢ 2 * ∑ i, ∑ i_1 ∈ range 168, a i z * b i_1 z ≤ n⁻¹ * ∑ i, ∑ i_1, a i z * a i_1 z + n * ∑ i ∈ range 168, ∑ i_1 ∈ range 168, b i z * b i_1 z
    simp only [← sum_mul_sum]
    --> ⊢ 2 * ((∑ i, a i z) * ∑ j ∈ range 168, b j z) ≤ n⁻¹ * ((∑ i, a i z) * ∑ i, a i z) + n * ((∑ j ∈ range 168, b j z) * ∑ j ∈ range 168, b j z)
    generalize ∑ i,a i z=u; generalize ∑ k ∈ range 168,b k z=v
    --> u v : ℝ  ⊢ 2 * (u * v) ≤ n⁻¹ * (u * u) + n * (v * v)
    field_simp; /-> ⊢ 2 * u * v * n ≤ u ^ 2 + v ^ 2 * n ^ 2 -/ nlinarith only [sq_nonneg (u-n*v)]
  --> L : 2 * ∑ i, ∑ i_1 ∈ range 168, g i * (sg t i_1 * Gk i_1 (x i)) ≤ n⁻¹ * ∑ i, ∑ i_1, n * (g i * g i_1 * G (tt t) (x i_1) (x i)) + n * ∑ i ∈ range 168, ∑ i_1 ∈ range 168, if sg t i = 0 ∨ sg t i_1 = 0 then 0 else sw t i * sw t i_1 * oo (be t i) (be t i_1) (∑ d ∈ range 3, (dx i d - dx i_1 d) ^ 2)
  simp only [← mul_sum,inv_mul_cancel_left₀ np.ne'] at L
  --> L : 2 * ∑ x_1, g x_1 * ∑ i ∈ range 168, sg t i * Gk i (x x_1) ≤ ∑ i, ∑ i_1, g i * g i_1 * G (tt t) (x i_1) (x i) + …
  have P := prs (fun i j => G (tt t) (x j) (x i)) fun i j => by simp only [G,norm_sub_rev]
  --> P : ∑ i, ∑ j ∈ univ.erase i, G (tt t) (x j) (x i) = 2 * ∑ i, ∑ j < i, G (tt t) (x j) (x i)
  have Q : ∑ i,∑ j,g i*g j*G (tt t) (x j) (x i)≤∑ i,(g i^2+∑ j ∈ univ.erase i,G (tt t) (x j) (x i)) := sum_le_sum fun i m => by
    --> i : Fin 20;  m : i ∈ univ
    --> ⊢ ∑ j, g i * g j * G (tt t) (x j) (x i) ≤ g i ^ 2 + ∑ j ∈ univ.erase i, G (tt t) (x j) (x i)
    rw [← add_sum_erase _ _ m]
    --> ⊢ g i * g i * G (tt t) (x i) (x i) + ∑ x_1 ∈ univ.erase i, g i * g x_1 * G (tt t) (x x_1) (x i) ≤ …
    exact add_le_add (by simp [G,pow_two]) (sum_le_sum fun j _ => mul_le_of_le_one_left (Real.exp_pos _).le (mul_le_one₀ (h i).2 (h j).1 (h j).2))
  rw [sum_add_distrib] at Q
  --> Q : … ≤ ∑ x, g x ^ 2 + ∑ x_1, ∑ j ∈ univ.erase x_1, G (tt t) (x j) (x x_1)
  rw [sum_sub_distrib,← sum_div]; /-> ⊢ ∑ x_1, g x_1 * ∑ k ∈ range 168, sg t k * Gk k (x x_1) - (∑ i, g i ^ 2) / 2 - … ≤ ∑ i, ∑ j < i, G (tt t) (x j) (x i) -/ linarith
lemma Wpt (F : Facts) : ∀ᵐ x : Space,∃ g : ℕ → ℝ,(∀ t,0≤ g t ∧ g t≤1) ∧ ∑ n ∈ range 6,zn n*gu ‖x-pt (rn n)‖≤WW x+kap+∑ t ∈ range 28,cl t*(g t*(∑ k ∈ range 168,sg t k*Gk k x)-g t^2/2) := by
  filter_upwards [cov F] with x hx
  --> x : Space;  hx : x ∈ Box (fun x => -128) 256 → ∃ c < nc, x ∈ cB c
  by_cases e : ∃ c<nc,x ∈ cB c
  --> e : ∃ c < nc, x ∈ cB c
  · obtain ⟨c,l,m⟩ := e
    --> c : ℕ;  l : c < nc;  m : x ∈ cB c
    refine ⟨ga c,fun t => ⟨by unfold ga; positivity,by rw [ga,div_le_one (by norm_num)]; exact_mod_cast min_le_right _ _⟩,?_⟩
    --> ⊢ … ≤ WW x + kap + ∑ t ∈ range 28, cl t * (ga c t * ∑ k ∈ range 168, sg t k * Gk k x - ga c t ^ 2 / 2)
    have a : ∑ k ∈ range 168,zn (k/28)*cu (k%28)*Gk k x=∑ n ∈ range 6,zn n*gu ‖x-pt (rn n)‖ := (rsm 6 28 _).trans (rsc fun n _ => by
      --> n : ℕ;  x✝ : n < 6
      --> ⊢ ∑ j ∈ range 28, zn ((n * 28 + j) / 28) * cu ((n * 28 + j) % 28) * Gk (n * 28 + j) x = zn n * gu ‖x - pt (rn n)‖
      rw [gu,mul_sum]; refine rsc fun t l => ?_
      --> t : ℕ;  l : t < 28
      --> ⊢ zn ((n * 28 + t) / 28) * cu ((n * 28 + t) % 28) * Gk (n * 28 + t) x = zn n * (cu t * Real.exp (-tt t * ‖x - pt (rn n)‖ ^ 2))
      simp only [Gk,G,da,pt,dx,show (n*28+t)/28=n by omega,show (n*28+t)%28=t by omega,mul_assoc])
    rw [WW,stp1 F l m,← a]
    --> ⊢ ∑ k ∈ range 168, zn (k / 28) * cu (k % 28) * Gk k x ≤ Wc c x + se c + kap + …
    simp only [Wc,se,co,sub_mul,mul_sub,sum_sub_distrib,sum_mul,mul_sum,sum_comm (s:=range 168) (t:=range 28),mul_assoc,mul_div_assoc]; /-> ⊢ ∑ x_1 ∈ range 168, zn (x_1 / 28) * (cu (x_1 % 28) * Gk x_1 x) ≤ ∑ x_1 ∈ range 168, zn (x_1 / 28) * (cu (x_1 % 28) * Gk x_1 x) - ∑ y ∈ range 28, ∑ x_1 ∈ range 168, cl y * (ga c y * (sg y x_1 * Gk x_1 x)) + (∑ x ∈ range 28, cl x * (ga c x ^ 2 / 2) - kap) + kap + (∑ x_1 ∈ range 28, ∑ i ∈ range 168, cl x_1 * (ga c x_1 * (sg x_1 i * Gk i x)) - ∑ x ∈ range 28, cl x * (ga c x ^ 2 / 2)) -/ linarith
  --> e : ¬∃ c < nc, x ∈ cB c
  · refine ⟨fun _ => 0,by simp,?_⟩
    --> ⊢ … ≤ WW x + kap + ∑ t ∈ range 28, cl t * ((fun x => 0) t * ∑ k ∈ range 168, sg t k * Gk k x - (fun x => 0) t ^ 2 / 2)
    obtain ⟨d,o⟩ := not_forall.1 (mt mB.2 (mt hx e))
    --> d : Fin 3;  o : ¬(-128 < x.ofLp d ∧ x.ofLp d ≤ -128 + 256)
    have b (n) : 124≤‖x-pt (rn n)‖ := by
      have a : |x d-rn n d|≤‖x-pt (rn n)‖ := PiLp.norm_apply_le (x-pt (rn n)) d
      have b : -4≤ rn n d ∧ rn n d≤4 := by unfold rn; split_ifs <;> norm_num
      rw [abs_le] at a
      --> a : -‖x - pt (rn n)‖ ≤ x.ofLp d - rn n ↑d ∧ x.ofLp d - rn n ↑d ≤ ‖x - pt (rn n)‖
      by_contra z; apply o; /-> z : ¬124 ≤ ‖x - pt (rn n)‖  ⊢ -128 < x.ofLp d ∧ x.ofLp d ≤ -128 + 256 -/ constructor <;> linarith [a.1,a.2,b.1,b.2]
    have := rsl (n:=6) fun n _ => mul_le_mul_of_nonneg_left (anti F (by norm_num) (b n)).2 (znp n)
    --> this : ∑ i ∈ range 6, zn i * gu ‖x - pt (rn i)‖ ≤ ∑ i ∈ range 6, zn i * gu 124
    rw [← sum_mul,zns] at this
    --> this : ∑ i ∈ range 6, zn i * gu ‖x - pt (rn i)‖ ≤ 20 * gu 124
    simpa [WW,stp0 e] using this.trans F.2.2.2.2.2.2.2.2.2.1
lemma Vpt (F : Facts) : ∀ᵐ x : Cf,-(20*kap+∑ t ∈ range 28,cl t*gam t/2)≤VV gl gu x+∑ i,WW (x i) := by
  have := Filter.eventually_all.2 fun i : Fin 20 => (Measure.tendsto_eval_ae_ae (μ:=fun _ => (volume : Measure Space)) (i:=i)).eventually (Wpt F)
  --> this : ∀ᵐ (x : Fin 20 → Space) ∂Measure.pi fun x => volume, ∀ (i : Fin 20), ∃ g, (∀ (t : ℕ), 0 ≤ g t ∧ g t ≤ 1) ∧ ∑ n ∈ range 6, zn n * gu ‖Function.eval i x - pt (rn n)‖ ≤ WW (Function.eval i x) + kap + ∑ t ∈ range 28, cl t * (g t * ∑ k ∈ range 168, sg t k * Gk k (Function.eval i x) - g t ^ 2 / 2)
  filter_upwards [this] with x h
  --> x : Cf
  --> h : ∀ (i : Fin 20), ∃ g, (∀ (t : ℕ), 0 ≤ g t ∧ g t ≤ 1) ∧ ∑ n ∈ range 6, zn n * gu ‖Function.eval i x - pt (rn n)‖ ≤ WW (Function.eval i x) + kap + ∑ t ∈ range 28, cl t * (g t * ∑ k ∈ range 168, sg t k * Gk k (Function.eval i x) - g t ^ 2 / 2)
  choose g a b using h
  --> g : Fin 20 → ℕ → ℝ;  a : ∀ (i : Fin 20) (t : ℕ), 0 ≤ g i t ∧ g i t ≤ 1
  --> b : ∀ (i : Fin 20), ∑ n ∈ range 6, zn n * gu ‖Function.eval i x - pt (rn n)‖ ≤ WW (Function.eval i x) + kap + ∑ t ∈ range 28, cl t * (g i t * ∑ k ∈ range 168, sg t k * Gk k (Function.eval i x) - g i t ^ 2 / 2)
  have B := sum_le_sum (s:=univ) fun i _ => b i
  --> B : ∑ i, ∑ n ∈ range 6, zn n * gu ‖Function.eval i x - pt (rn n)‖ ≤ ∑ i, (WW (Function.eval i x) + kap + ∑ t ∈ range 28, cl t * (g i t * ∑ k ∈ range 168, sg t k * Gk k (Function.eval i x) - g i t ^ 2 / 2))
  have A := rsl fun t l => mul_le_mul_of_nonneg_left (ons F l x (g · t) (a · t)) (F.1.1 t l).2.1
  --> A : ∑ i ∈ range 28, cl i * (∑ i_1, (g i_1 i * ∑ k ∈ range 168, sg i k * Gk k (x i_1) - g i_1 i ^ 2 / 2) - gam i / 2) ≤ ∑ i ∈ range 28, cl i * ∑ i_1, ∑ j < i_1, G (tt i) (x j) (x i_1)
  simp only [VV,gl,G,Function.eval,mul_sub,mul_sum,sum_add_distrib,sum_sub_distrib,sum_comm (s:=range 28) (t:=(univ : Finset (Fin 20))),fun i : Fin 20 => @sum_comm _ ℝ _ _ (range 28) (Iio i),sum_const,card_univ,Fintype.card_fin,nsmul_eq_mul,Nat.cast_ofNat,mul_div_assoc] at A B ⊢
  --> A : ∑ y, ∑ x_1 ∈ range 28, ∑ i ∈ range 168, cl x_1 * (g y x_1 * (sg x_1 i * Gk i (x y))) - ∑ y, ∑ x ∈ range 28, cl x * (g y x ^ 2 / 2) - ∑ x ∈ range 28, cl x * (gam x / 2) ≤ ∑ x_1, ∑ y < x_1, ∑ x_2 ∈ range 28, cl x_2 * Real.exp (-tt x_2 * ‖x x_1 - x y‖ ^ 2)
  --> B : ∑ x_1, ∑ x_2 ∈ range 6, zn x_2 * gu ‖x x_1 - pt (rn x_2)‖ ≤ ∑ x_1, WW (x x_1) + 20 * kap + (∑ x_1, ∑ x_2 ∈ range 28, ∑ i ∈ range 168, cl x_2 * (g x_1 x_2 * (sg x_2 i * Gk i (x x_1))) - ∑ x, ∑ x_1 ∈ range 28, cl x_1 * (g x x_1 ^ 2 / 2))
  --> ⊢ -(20 * kap + ∑ x ∈ range 28, cl x * (gam x / 2)) ≤ ∑ x_1, ∑ j < x_1, ∑ t ∈ range 28, cl t * Real.exp (-tt t * ‖x x_1 - x j‖ ^ 2) - ∑ x_1, ∑ n ∈ range 6, zn n * gu ‖x x_1 - pt (rn n)‖ + ∑ i, WW (x i)
  linarith
lemma insu (i y z w) : Function.update (ins i y z) i w=ins i w z := by simp [ins]
lemma insi (i y z) : ins i y z i=y := by simp [ins]
lemma bessel {ψ} (s : Mo.IsState ψ) {u} (b : Bd u) (I : Integrable u) : (∀ i,Integrable fun z => (∫ y,u y*ψ (ins i y z))^2) ∧ ∑ i,∫ z,(∫ y,u y*ψ (ins i y z))^2≤2*∫ y,u y*u y := by
  have pc := s.1.continuous
  --> pc : Continuous ψ
  have um := b.m
  --> um : Measurable u
  have pI : Integrable ψ := pc.integrable_of_hasCompactSupport s.2.1
  obtain ⟨C,hC⟩ := s.2.1.exists_bound_of_continuous pc
  --> C : ℝ;  hC : ∀ (x : Fin 20 → Space), ‖ψ x‖ ≤ C
  let g i (x : Cf) := ∫ y,u y*ψ (Function.update x i y)
  let H i z := ∫ y,u y*ψ (ins i y z)
  have gH (i y z) : g i (ins i y z)=H i z := by simp only [g,H,insu]
  have bd (y x) : ‖u y*ψ x‖≤‖u y‖*C := norm_mul_le_of_le le_rfl (hC x)
  have gc (i) : Continuous (g i) := continuous_of_dominated (fun x => I.1.mul (Continuous.aestronglyMeasurable (by fun_prop))) (fun x => .of_forall fun y => bd _ _) (I.norm.mul_const C) (.of_forall fun y => by fun_prop)
  have gb (i x) : ‖g i x‖≤∫ y,‖u y‖*C := norm_integral_le_of_norm_le (I.norm.mul_const C) (.of_forall fun y => bd _ _)
  have HJ (i) : Integrable (H i) := by simpa only [insi] using ((hi (b.mul (measurable_pi_apply i) pI)).s2 i).i
  refine ⟨fun i => by simp only [pow_two]; exact (HJ i).bdd_mul (HJ i).1 (.of_forall fun z => gH i 0 z ▸ gb i _),?_⟩
  --> ⊢ ∑ i, ∫ (z : Fin 19 → Space), (∫ (y : Space), u y * ψ (ins i y z)) ^ 2 ≤ 2 * ∫ (y : Space), u y * u y
  let a i (x : Cf) := u (x i)*g i x
  have aI (i) : Integrable (a i) := ((insP i).integrable_comp_emb (MeasurableEquiv.measurableEmbedding _)).1 ((I.mul_prod (HJ i)).congr (.of_forall fun p => by change _=a i (ins i p.1 p.2); /-> i : Fin 20;  p : Space × (Fin 19 → Space)  ⊢ (fun z => u z.1 * H i z.2) p = a i (ins i p.1 p.2) -/ simp only [a,insi,gH]))
  have aM (i) {f : Cf → ℝ} (J : Integrable f) : HI volume (fun x => a i x*f x) (∫ z,H i z*∫ y,u y*f (ins i y z)) := by
    have K := b.mul (measurable_pi_apply i) (J.bdd_mul (gc i).aestronglyMeasurable (.of_forall (gb i)))
    --> K : Integrable (fun x => u (x i) * (g i x * f x)) volume
    refine (hi K).c (fun x => (mul_assoc ..).symm) ?_
    --> ⊢ ∫ (x : Cf), u (x i) * (g i x * f x) ∂volume = ∫ (z : Fin 19 → Space), …
    rw [← ((hi K).s2 i).e]; /-> ⊢ ∫ (x : Fin 19 → Space) (y : Space), u (ins i y x i) * (g i (ins i y x) * f (ins i y x)) = … -/ simp only [insi,gH,mul_left_comm (u _),integral_const_mul]
  let n := ∫ y,u y*u y
  let m i := ∫ z,H i z^2
  have A (i) : HI volume (fun x => a i x*ψ x) (m i) := (aM i pI).c (fun _ => rfl) (by simp only [m,pow_two,H])
  have B (i j) (e : i.val<10 ↔ j.val<10) : HI volume (fun x => a i x*a j x) (if i=j then n*m i else 0) := by
    refine (aM i (aI j)).c (fun _ => rfl) ?_
    --> ⊢ ∫ (z : Fin 19 → Space), H i z * ∫ (y : Space), u y * a j (ins i y z) = if i = j then n * m i else 0
    split_ifs with k
    --> k : i = j  ⊢ ∫ (z : Fin 19 → Space), H i z * ∫ (y : Space), u y * a j (ins i y z) = n * m i
    · subst k; simp only [a,insi,gH,← mul_assoc (u _),integral_mul_const (H i _),m]
      --> e : ↑i < 10 ↔ ↑i < 10
      --> ⊢ ∫ (z : Fin 19 → Space), H i z * ((∫ (a : Space), u a * u a) * H i z) = n * ∫ (z : Fin 19 → Space), H i z ^ 2
      rw [← integral_const_mul]; congr 1; ext z; simp only [n]; /-> z : Fin 19 → Space  ⊢ H i z * ((∫ (a : Space), u a * u a) * H i z) = (∫ (y : Space), u y * u y) * H i z ^ 2 -/ ring
    --> k : ¬i = j  ⊢ ∫ (z : Fin 19 → Space), H i z * ∫ (y : Space), u y * a j (ins i y z) = 0
    have Z (x : Cf) : ∫ y,u y*a j (Function.update x i y)=0 := by
      let f y w := u y*u w*ψ (Function.update (Function.update x i y) j w)
      have sw := integral_integral_swap (f:=f) ((I.mul_prod I).mul_bdd (Continuous.aestronglyMeasurable (by fun_prop)) (.of_forall fun _ => hC _))
      --> sw : ∫ (x : Space), ∫ (y : Space), f x y ∂volume ∂volume = ∫ (y : Space), ∫ (x : Space), f x y ∂volume ∂volume
      have an (y w) : f y w= -f w y := by
        have := s.2.2.1 i j k e (Function.update (Function.update x i w) j y)
        --> this : ψ (Function.update (Function.update x i w) j y ∘ ⇑(Equiv.swap i j)) = -ψ (Function.update (Function.update x i w) j y)
        rw [show Function.update (Function.update x i w) j y∘Equiv.swap i j=Function.update (Function.update x i y) j w by funext l; simp only [Function.comp,Function.update_apply,Equiv.swap_apply_def]; split_ifs <;> first | rfl | omega] at this
        --> this : ψ (Function.update (Function.update x i y) j w) = -ψ (Function.update (Function.update x i w) j y)
        simp only [f,this]; /-> ⊢ u y * u w * -ψ (Function.update (Function.update x i w) j y) = -(u w * u y * ψ (Function.update (Function.update x i w) j y)) -/ ring
      have q : ∫ w,∫ y,f y w= -∫ w,∫ y,f w y := by simp only [← integral_neg]; congr 1; ext w; congr 1; ext y; /-> w y : Space  ⊢ f y w = -f w y -/ exact an y w
      have z : u (x j)*∫ y,∫ w,f y w=0 := mul_eq_zero_of_right _ (by linarith)
      rw [← z,← integral_const_mul]; congr 1; ext y
      --> y : Space  ⊢ u y * a j (Function.update x i y) = u (x j) * ∫ (w : Space), f y w
      simp only [a,g,f,mul_assoc,integral_const_mul,Function.update_of_ne (Ne.symm k)]; /-> ⊢ u y * (u (x j) * ∫ (y_1 : Space), u y_1 * ψ (Function.update (Function.update x i y) j y_1)) = u (x j) * (u y * ∫ (a : Space), u a * ψ (Function.update (Function.update x i y) j a)) -/ ring
    have this (z) := Z (ins i 0 z)
    --> this : ∀ (z : Fin 19 → Space), ∫ (y : Space), u y * a j (Function.update (ins i 0 z) i y) = 0
    simp only [insu] at this; /-> this : ∀ (z : Fin 19 → Space), ∫ (y : Space), u y * a j (ins i y z) = 0 -/ simp [this]
  have S (t : Finset (Fin 20)) (e : ∀ i ∈ t,∀ j ∈ t,(i.val<10 ↔ j.val<10)) : ∑ i ∈ t,m i≤ n := by
    have L := ((HI.sum t fun i _ => A i).mul (2*∑ i ∈ t,m i)).le ((HI.sum t fun i p => HI.sum t fun j q => B i j (e i p j q)).add ((st1 s).mul ((∑ i ∈ t,m i)^2))) fun x => by
      --> x : Cf
      --> ⊢ (2 * ∑ i ∈ t, m i) * ∑ i ∈ t, a i x * ψ x ≤ ∑ i ∈ t, ∑ i_1 ∈ t, a i x * a i_1 x + (∑ i ∈ t, m i) ^ 2 * ψ x ^ 2
      rw [← sum_mul_sum,← sum_mul]; /-> ⊢ (2 * ∑ i ∈ t, m i) * ((∑ i ∈ t, a i x) * ψ x) ≤ (∑ i ∈ t, a i x) * ∑ j ∈ t, a j x + (∑ i ∈ t, m i) ^ 2 * ψ x ^ 2 -/ linarith [sq_nonneg (∑ i ∈ t,a i x-(∑ i ∈ t,m i)*ψ x)]
    --> L : (2 * ∑ i ∈ t, m i) * ∑ i ∈ t, m i ≤ (∑ i ∈ t, ∑ i_1 ∈ t, if i = i_1 then n * m i else 0) + (∑ i ∈ t, m i) ^ 2 * 1
    rw [sum_congr rfl fun i p => sum_ite_eq_of_mem t i (fun _ => n*m i) p,← mul_sum] at L
    --> L : (2 * ∑ i ∈ t, m i) * ∑ i ∈ t, m i ≤ n * ∑ i ∈ t, m i + (∑ i ∈ t, m i) ^ 2 * 1
    have : 0≤ n := integral_nonneg fun _ => mul_self_nonneg _
    by_contra! z
    --> z : n < ∑ i ∈ t, m i  ⊢ False
    nlinarith [mul_pos (sub_pos.2 z) (this.trans_lt z)]
  change ∑ i,m i≤2*n
  rw [← sum_filter_add_sum_filter_not univ (fun i : Fin 20 => i.val<10),two_mul]
  --> ⊢ ∑ x with ↑x < 10, m x + ∑ x with ¬↑x < 10, m x ≤ n + n
  apply add_le_add <;> apply S <;> simp only [mem_filter] <;> intro i p j q <;> omega
lemma lower (F : Facts) {ψ} (s : Mo.IsState ψ) : en-2*(∑ k ∈ range 10,∑ c ∈ range nc,uu k c^2*vol c)-20*kap-400*hb-∑ t ∈ range 28,cl t*gam t/2≤Mo.energy ψ := by
  have h : ContDiff ℝ 1 ψ := s.1.of_le (by simp)
  have B (k) := bessel s (u:=UU k) (stpB _ (by fun_prop)) (stpI F _ (by fun_prop)).i
  --> B : ∀ (k : ℕ), (∀ (i : Fin 20), Integrable (fun z => (∫ (y : Space), UU k y * ψ (ins i y z)) ^ 2) volume) ∧ ∑ i, ∫ (z : Fin 19 → Space), (∫ (y : Space), UU k y * ψ (ins i y z)) ^ 2 ≤ 2 * ∫ (y : Space), UU k y * UU k y
  have N (k) : ∫ y,UU k y*UU k y=∑ c ∈ range nc,uu k c^2*vol c := ((stpI F (fun c _ => uu k c^2) (by fun_prop)).c (fun x => by
    --> k : ℕ;  x : Space  ⊢ stp (fun c x => uu k c ^ 2) x = UU k x * UU k x
    by_cases e : ∃ c<nc,x ∈ cB c
    --> e : ∃ c < nc, x ∈ cB c
    · obtain ⟨c,l,m⟩ := e; simp only [UU,stp1 F l m,pow_two]
    --> e : ¬∃ c < nc, x ∈ cB c
    · simp [UU,stp0 e]) (by simp only [cA,AV,A3,avk,mul_comm])).e
  have bw : Bd WW := stpB _ (by fun_prop)
  have W (i : Fin 20) := hi (bw.mul (measurable_pi_apply i) (st1 s).i)
  --> W : ∀ (i : Fin 20), HI volume (fun x => WW (x i) * ψ x ^ 2) (∫ (x : Fin 20 → Space), WW (x i) * ψ x ^ 2)
  have O (i) := ((W i).s2 i).le ((((hi (iK h s.2.1 i)).s2 i).mul (0.5-80*ha)).add (HI.rs 10 fun k _ => hi ((B k).1 i))) fun z => by
    --> i : Fin 20;  z : Fin 19 → Space
    --> ⊢ ∫ (y : Space), WW (ins i y z i) * ψ (ins i y z) ^ 2 ≤ ((0.5 - 80 * ha) * ∫ (y : Space), KK ψ i (ins i y z)) + ∑ i_1 ∈ range 10, (∫ (y : Space), UU i_1 y * ψ (ins i y z)) ^ 2
    have c : ContDiff ℝ 1 fun y => ins i y z := by rw [← funext (insu i 0 z)]; /-> ⊢ ContDiff ℝ 1 (Function.update (ins i 0 z) i) -/ exact contDiff_update _ _ _
    have k : HasCompactSupport fun y => ψ (ins i y z) := .intro (IsCompact.image s.2.1 (continuous_apply i)) fun y m => image_eq_zero_of_notMem_tsupport (f:=ψ) fun e => m ⟨_,e,insi ..⟩
    have d (y) : K1 (fun y => ψ (ins i y z)) y=KK ψ i (ins i y z) := by
      have := ((h.differentiable one_ne_zero _).hasFDerivAt.comp y (hasFDerivAt_update (𝕜:=ℝ) (ins i 0 z) (i:=i) y)).fderiv
      --> this : fderiv ℝ (ψ ∘ Function.update (ins i 0 z) i) y = fderiv ℝ ψ (Function.update (ins i 0 z) i y) ∘SL ContinuousLinearMap.pi (Pi.single i (ContinuousLinearMap.id ℝ Space))
      simp only [Function.comp_def,insu] at this
      --> this : fderiv ℝ (fun x => ψ (ins i x z)) y = fderiv ℝ ψ (ins i y z) ∘SL …
      simp only [K1,KK,DD,this,ContinuousLinearMap.comp_apply]
      --> ⊢ ∑ x, (fderiv ℝ ψ (ins i y z)) ((ContinuousLinearMap.pi (Pi.single i (ContinuousLinearMap.id ℝ Space))) (ed x)) ^ 2 = ∑ d, (fderiv ℝ ψ (ins i y z)) (Pi.single i (ed d)) ^ 2
      refine sum_congr rfl fun d _ => ?_
      --> d : Fin 3;  x✝ : d ∈ univ  ⊢ (fderiv ℝ ψ (ins i y z)) (… (ed d)) ^ 2 = …
      congr 2; funext j; by_cases e : j=i
      --> j : Fin 20;  e : j = i
      --> ⊢ (ContinuousLinearMap.pi (Pi.single i (ContinuousLinearMap.id ℝ Space))) (ed d) j = Pi.single i (ed d) j
      · subst e; /-> c : ContDiff ℝ 1 fun y => ins j y z;  k : HasCompactSupport fun y => ψ (ins j y z);  this : fderiv ℝ (fun x => ψ (ins j x z)) y = fderiv ℝ ψ (ins j y z) ∘SL ContinuousLinearMap.pi (Pi.single j (ContinuousLinearMap.id ℝ Space))  ⊢ (ContinuousLinearMap.pi (Pi.single j (ContinuousLinearMap.id ℝ Space))) (ed d) j = Pi.single j (ed d) j -/ simp
      --> j : Fin 20;  e : ¬j = i
      --> ⊢ (ContinuousLinearMap.pi (Pi.single i (ContinuousLinearMap.id ℝ Space))) (ed d) j = Pi.single i (ed d) j
      · simp [e]
    simpa only [d,insi] using onebody F (f:=fun y => ψ (ins i y z)) (h.comp c) k
  --> O : ∀ (i : Fin 20), ∫ (x : Fin 20 → Space), WW (x i) * ψ x ^ 2 ≤ ((0.5 - 80 * ha) * ∫ (x : Cf), KK ψ i x) + ∑ i_1 ∈ range 10, ∫ (x : Fin 19 → Space), (∫ (y : Space), UU i_1 y * ψ (ins i y x)) ^ 2
  have a := sum_le_sum (s:=univ) fun i _ => O i
  --> a : ∑ i, ∫ (x : Fin 20 → Space), WW (x i) * ψ x ^ 2 ≤ ∑ i, (((0.5 - 80 * ha) * ∫ (x : Cf), KK ψ i x) + ∑ i_1 ∈ range 10, ∫ (x : Fin 19 → Space), (∫ (y : Space), UU i_1 y * ψ (ins i y x)) ^ 2)
  rw [sum_add_distrib,← mul_sum,sum_comm] at a
  --> a : … ≤ ((0.5 - 80 * ha) * ∑ i, ∫ (x : Cf), KK ψ i x) + ∑ y ∈ range 10, ∑ x, ∫ (x_1 : Fin 19 → Space), (∫ (y_1 : Space), UU y y_1 * ψ (ins x y_1 x_1)) ^ 2
  have b := rsl (n:=10) fun k _ => (B k).2
  --> b : ∑ i ∈ range 10, ∑ i_1, ∫ (z : Fin 19 → Space), (∫ (y : Space), UU i y * ψ (ins i_1 y z)) ^ 2 ≤ ∑ i ∈ range 10, 2 * ∫ (y : Space), UU i y * UU i y
  simp only [N,← mul_sum] at b
  --> b : … ≤ 2 * ∑ i ∈ range 10, ∑ c ∈ range nc, uu i c ^ 2 * vol c
  have c := ((st1 s).mul (-(20*kap+∑ t ∈ range 28,cl t*gam t/2))).ale ((hi (iV h s.2.1 (V:=VV gl gu) (by unfold VV; fun_prop))).add (HI.us W)) ((Vpt F).mono fun x l => by rw [← sum_mul,← add_mul]; /-> x : Cf;  l : -(20 * kap + ∑ t ∈ range 28, cl t * gam t / 2) ≤ VV gl gu x + ∑ i, WW (x i)  ⊢ -(20 * kap + ∑ t ∈ range 28, cl t * gam t / 2) * ψ x ^ 2 ≤ (VV gl gu x + ∑ i, WW (x i)) * ψ x ^ 2 -/ exact mul_le_mul_of_nonneg_right l (sq_nonneg _))
  --> c : -(20 * kap + ∑ t ∈ range 28, cl t * gam t / 2) * 1 ≤ (∫ (x : Cf), VV gl gu x * ψ x ^ 2) + ∑ i, ∫ (x : Fin 20 → Space), WW (x i) * ψ x ^ 2
  linarith [(ener F s).1]
lemma both {a b : ℝ} (l : ∀ ψ,Mo.IsState ψ → a≤Mo.energy ψ) (u : ∃ ψ,Mo.IsState ψ ∧ Mo.energy ψ<b) : Claim a ∧ ¬Claim b := by
  obtain ⟨ψ,s,u⟩ := u
  --> ψ : (Fin 20 → Space) → ℝ;  s : Mo.IsState ψ;  u : Mo.energy ψ < b
  have m : Mo.energy ψ ∈ Mo.energy '' {ψ | Mo.IsState ψ} := ⟨ψ,s,rfl⟩
  have k : ∀ e ∈ Mo.energy '' {ψ | Mo.IsState ψ},a≤ e := Set.forall_mem_image.2 l
  exact ⟨le_csInf ⟨_,m⟩ k,not_le.2 ((csInf_le ⟨a,k⟩ m).trans_lt u)⟩
theorem main : Facts → Claim (-109.6728) ∧ ¬Claim (-91.284) :=
  fun F => both (fun _ s => le_trans F.2.2.2.2.2.2.2.2.2.2.2.2.2.2.2.2.2.2.2.1 (lower F s)) (upper F F.2.2.2.2.2.1)
```
